# A small distortion of C₁₆H₂₉N₅O₇: bounds proved in Lean

## Problem

I want rigorous lower and upper bounds on the change in the ground-state energy of the peptide GSQL (C₁₆H₂₉N₅O₇) when the N21–H52 bond is stretched by about 0.3 bohr, in hartree. The number after an element's symbol is that nucleus's place in the list, counted from 1. The Hamiltonian is the nonrelativistic Coulomb one, with fixed point nuclei, and each energy includes their repulsion. The Lean file below gives their positions in bohr. Each energy is the infimum over states of every spin.

## Result

The exact value is between -30.03564 and 30.31354.

## The claim in Lean 4

```lean
import Mathlib

open MeasureTheory

abbrev Space := EuclideanSpace ℝ (Fin 3)

/-- `N` quantum particles: their masses, their potential energy, and a condition on their wave function. -/
structure Particles (N : ℕ) where
  mass : Fin N → ℝ
  potential : (Fin N → Space) → ℝ
  Allowed : ((Fin N → Space) → ℝ) → Prop

def Particles.IsState {N : ℕ} (S : Particles N) (ψ : (Fin N → Space) → ℝ) : Prop :=
  ContDiff ℝ (⊤ : ℕ∞) ψ ∧ HasCompactSupport ψ ∧ S.Allowed ψ ∧ ∫ x, ψ x ^ 2 = 1

noncomputable def kinetic {N : ℕ} (mass : Fin N → ℝ) (ψ : (Fin N → Space) → ℝ)
    (x : Fin N → Space) : ℝ :=
  ∑ i, ∑ k, fderiv ℝ ψ x (Pi.single i (EuclideanSpace.single k 1)) ^ 2 / (2 * mass i)

noncomputable def Particles.energy {N : ℕ} (S : Particles N) (ψ : (Fin N → Space) → ℝ) : ℝ :=
  ∫ x, (kinetic S.mass ψ x + S.potential x * ψ x ^ 2)

noncomputable def Particles.groundEnergy {N : ℕ} (S : Particles N) : ℝ :=
  sInf (S.energy '' {ψ | S.IsState ψ})

/-- The Pauli principle for electrons, of which the first `up` have spin up and the rest spin down. -/
def Pauli {N : ℕ} (up : ℕ) (ψ : (Fin N → Space) → ℝ) : Prop :=
  ∀ i j : Fin N, i ≠ j → (i.val < up ↔ j.val < up) → ∀ x, ψ (x ∘ Equiv.swap i j) = -ψ x

/-- The Coulomb energy of electrons at `x`, among nuclei given as (charge, position). -/
noncomputable def coulomb {N : ℕ} (nuclei : List (ℝ × Space)) (x : Fin N → Space) : ℝ :=
  ∑ i, ((∑ j ∈ Finset.Iio i, 1 / ‖x i - x j‖) - (nuclei.map fun n => n.1 / ‖x i - n.2‖).sum)

/-- The Coulomb repulsion of the nuclei, with each pair counted once. -/
noncomputable def nuclearRepulsion : List (ℝ × Space) → ℝ
  | [] => 0
  | n :: rest => (rest.map fun m => n.1 * m.1 / ‖n.2 - m.2‖).sum + nuclearRepulsion rest

/-- `N` electrons, `up` of them with spin up, among fixed nuclei. -/
noncomputable def molecule (N up : ℕ) (nuclei : List (ℝ × Space)) : Particles N where
  mass _ := 1
  potential x := coulomb nuclei x + nuclearRepulsion nuclei
  Allowed := Pauli up

/-- The same particles, with a further condition on their wave function. -/
def Particles.restrict {N : ℕ} (S : Particles N) (P : ((Fin N → Space) → ℝ) → Prop) : Particles N :=
  { S with Allowed := fun ψ => S.Allowed ψ ∧ P ψ }

/-- The same particles, with `V` added to their potential energy. -/
def Particles.perturb {N : ℕ} (S : Particles N) (V : (Fin N → Space) → ℝ) : Particles N :=
  { S with potential := fun x => S.potential x + V x }

/-- The energy levels, by the min-max principle. They are counted from 0, with multiplicity. -/
noncomputable def Particles.level {N : ℕ} (S : Particles N) (k : ℕ) : ℝ :=
  sInf {E | ∃ ψ : Fin (k + 1) → (Fin N → Space) → ℝ, ∀ c : Fin (k + 1) → ℝ, ∑ a, c a ^ 2 = 1 →
    S.IsState (∑ a, c a • ψ a) ∧ S.energy (∑ a, c a • ψ a) ≤ E}

noncomputable def mean {N : ℕ} (f ψ : (Fin N → Space) → ℝ) : ℝ :=
  ∫ x, f x * ψ x ^ 2

/-- The value of `A` in the ground state, or its least value if there are several: the lower limit of
`A ψ` as the energy of `ψ` tends to the lowest. -/
noncomputable def Particles.groundValue {N : ℕ} (S : Particles N) (A : ((Fin N → Space) → ℝ) → ℝ) : ℝ :=
  sSup {a | ∃ ε > 0, ∀ ψ, S.IsState ψ → S.energy ψ ≤ S.groundEnergy + ε → a ≤ A ψ}

noncomputable def moved : List (ℝ × Space) :=
  [(6, !₂[3.553, 8.463, 6.383]), (6, !₂[1.039, 7.086, 6.015]), (6, !₂[-0.102, 6.377, 8.568]),
   (6, !₂[1.477, 4.747, 4.363]), (6, !₂[-0.933, 3.29, 3.66]), (7, !₂[-0.267, 0.993, 2.347]),
   (6, !₂[-1.569, -1.162, 2.711]), (8, !₂[-3.158, -1.412, 4.348]), (6, !₂[-0.807, -3.381, 0.997]),
   (6, !₂[0.737, -5.301, 2.519]), (6, !₂[-0.834, -6.643, 4.525]), (6, !₂[0.782, -8.48, 6.026]),
   (7, !₂[-0.512, -9.741, 7.836]), (8, !₂[3.012, -8.821, 5.655]), (7, !₂[0.63, -2.596, -1.188]),
   (6, !₂[-0.445, -1.856, -3.359]), (8, !₂[-2.681, -2.027, -3.851]), (6, !₂[1.428, -0.733, -5.26]),
   (6, !₂[2.291, 1.9, -4.348]), (8, !₂[3.538, 1.673, -1.984]), (7, !₂[0.133, -0.556, -7.641]),
   (6, !₂[1.28, 0.038, -9.835]), (8, !₂[3.515, 0.556, -9.957]), (6, !₂[-0.43, 0.03, -12.166]),
   (7, !₂[-3.067, -0.608, -11.839]), (6, !₂[-2.697, 4.916, 2.075]), (8, !₂[-3.933, 6.647, 2.861]),
   (8, !₂[-2.717, 4.225, -0.359]), (1, !₂[3.279, 10.167, 7.498]), (1, !₂[4.361, 9.005, 4.571]),
   (1, !₂[4.901, 7.257, 7.363]), (1, !₂[-0.27, 8.358, 5.044]), (1, !₂[1.018, 4.919, 9.488]),
   (1, !₂[-0.159, 8.022, 9.797]), (1, !₂[-2.023, 5.692, 8.343]), (1, !₂[2.717, 3.435, 5.366]),
   (1, !₂[2.43, 5.308, 2.616]), (1, !₂[-1.972, 2.742, 5.364]), (1, !₂[0.891, 1.182, 0.836]),
   (1, !₂[-2.559, -4.246, 0.307]), (1, !₂[1.519, -6.707, 1.227]), (1, !₂[2.32, -4.342, 3.435]),
   (1, !₂[-2.377, -7.686, 3.636]), (1, !₂[-1.67, -5.259, 5.807]), (1, !₂[0.421, -10.973, 8.944]),
   (1, !₂[-2.344, -9.4, 8.188]), (1, !₂[2.492, -2.261, -0.937]), (1, !₂[3.107, -1.938, -5.44]),
   (1, !₂[3.545, 2.679, -5.792]), (1, !₂[0.63, 3.128, -4.145]), (1, !₂[4.91, 2.861, -1.911]),
   (1, !₂[-2.0326, -1.0277, -7.5069]), (1, !₂[0.395, -1.292, -13.524]), (1, !₂[-0.303, 1.915, -13.008]),
   (1, !₂[-3.955, 0.637, -10.686]), (1, !₂[-3.279, -2.375, -11.13]), (1, !₂[-3.945, 5.221, -1.288])]

noncomputable def nuclei : List (ℝ × Space) :=
  [(6, !₂[3.553, 8.463, 6.383]), (6, !₂[1.039, 7.086, 6.015]), (6, !₂[-0.102, 6.377, 8.568]),
   (6, !₂[1.477, 4.747, 4.363]), (6, !₂[-0.933, 3.29, 3.66]), (7, !₂[-0.267, 0.993, 2.347]),
   (6, !₂[-1.569, -1.162, 2.711]), (8, !₂[-3.158, -1.412, 4.348]), (6, !₂[-0.807, -3.381, 0.997]),
   (6, !₂[0.737, -5.301, 2.519]), (6, !₂[-0.834, -6.643, 4.525]), (6, !₂[0.782, -8.48, 6.026]),
   … (13 more lines like those above)
   (1, !₂[-1.74, -0.964, -7.525]), (1, !₂[0.395, -1.292, -13.524]), (1, !₂[-0.303, 1.915, -13.008]),
   (1, !₂[-3.955, 0.637, -10.686]), (1, !₂[-3.279, -2.375, -11.13]), (1, !₂[-3.945, 5.221, -1.288])]

noncomputable def quantity : ℝ :=
  (molecule 216 108 moved).groundEnergy
    - (molecule 216 108 nuclei).groundEnergy

def Claim (bound : ℝ) : Prop :=
  bound ≤ quantity
```

## Numerical facts

These assertions were checked in ball arithmetic. The proof assumes them, as the proposition `Facts` about exact real numbers, with their definitions in the namespace `Numerics`. A body of `...` stands for an array in the certificate.

```python
# Left out here: 62 repetitive lines, which define qm_gauss_derivative, qm_gauss_coefficient, qm_boys_down, qm_hermite_coulomb, qm_expansion, qm_product, qm_overlap, qm_slopes, qm_triple.

def ZZ(a: Nat) -> Nat:
    return 6 if a == 0 else 6 if a == 1 else 6 if a == 2 else 6 if a == 3 else 6 if a == 4 else 7 if a == 5 else 6 if a == 6 else 8 if a == 7 else 6 if a == 8 else 6 if a == 9 else 6 if a == 10 else 6 if a == 11 else 7 if a == 12 else 8 if a == 13 else 7 if a == 14 else 6 if a == 15 else 8 if a == 16 else 6 if a == 17 else 6 if a == 18 else 8 if a == 19 else 7 if a == 20 else 6 if a == 21 else 8 if a == 22 else 6 if a == 23 else 7 if a == 24 else 6 if a == 25 else 8 if a == 26 else 8 if a == 27 else 1
def X0(a: Nat, k: Nat) -> Nat:
    return (335530 if k == 0 else 384630 if k == 1 else 363830) if a == 0 else (310390 if k == 0 else 370860 if k == 1 else 360150) if a == 1 else (298980 if k == 0 else 363770 if k == 1 else 385680) if a == 2 else (314770 if k == 0 else 347470 if k == 1 else 343630) if a == 3 else (290670 if k == 0 else 332900 if k == 1 else 336600) if a == 4 else (297330 if k == 0 else 309930 if k == 1 else 323470) if a == 5 else (284310 if k == 0 else 288380 if k == 1 else 327110) if a == 6 else (268420 if k == 0 else 285880 if k == 1 else 343480) if a == 7 else (291930 if k == 0 else 266190 if k == 1 else  … (3336 more characters)
@table(2, 57, 3)
def XN(g: Nat, a: Nat, k: Nat) -> Nat:
    return (279674 if k == 0 else 289723 if k == 1 else 224931) if g == 0 and a == 51 else X0(a, k)
@table(2, 57, 3)
def XX(g: Nat, a: Nat, k: Nat) -> Real:
    return real(XN(g, a, k)) / 10000 - 30
def NR(g: Nat) -> Real:
    return sum(real(ZZ(a)) * real(ZZ(b)) / sqrt(sum((XX(g,a,k) - XX(g,b,k))**2 for k in range(3))) for a in range(57) for b in range(a))
def sf(s: Real, d: Real) -> Real:
    return 2 * (1 / sqrt(s)) / sqrt(pi) * boys(0, d / s) if d < 0.000000000123 else erf(sqrt(d / s)) / sqrt(d)

def ba(p: Nat) -> Real: ...
def bx(p: Nat, k: Nat) -> Real: ...
def bC(i: Nat, p: Nat) -> Real: ...
def bM() -> Nat: ...
def keep(p: Nat, q: Nat) -> Nat: ...
def UB(g: Nat) -> Real: ...
def bd(p: Nat, q: Nat) -> Real:
    return (bx(p,0)-bx(q,0))**2 + (bx(p,1)-bx(q,1))**2 + (bx(p,2)-bx(q,2))**2
@table(bM(), bM())
def bw(p: Nat, q: Nat) -> Real:
    return 1 / (ba(p) + ba(q))
@table(bM(), bM(), 3)
def bc(p: Nat, q: Nat, k: Nat) -> Real:
    return (ba(p)*bx(p,k) + ba(q)*bx(q,k)) / (ba(p) + ba(q))
@table(bM(), bM())
def bS(p: Nat, q: Nat) -> Real:
    return prod(qm_overlap(ba(p),bx(p,k),0,ba(q),bx(q,k),0) for k in range(3))
def bH(g: Nat, p: Nat, q: Nat) -> Real:
    return sum(prod(qm_slopes(ba(p),bx(p,j),0,ba(q),bx(q,j),0) if j == k else qm_overlap(ba(p),bx(p,j),0,ba(q),bx(q,j),0) for j in range(3)) for k in range(3)) / 2 - sum(real(ZZ(a)) * (bS(p,q) * sf(bw(p,q), (bc(p,q,0)-XX(g,a,0))**2 + (bc(p,q,1)-XX(g,a,1))**2 + (bc(p,q,2)-XX(g,a,2))**2)) for a in range(57))
@table(108, bM())
def bSC(i: Nat, p: Nat) -> Real:
    return sum(bS(p,q)*bC(i,q) for q in range(bM()))
@table(108, 108)
def bW(i: Nat, j: Nat) -> Real:
    return sum(bC(j,p)*bSC(i,p) for p in range(bM())) - sum(bW(k,j)*bW(k,i)/bW(k,k) for k in range(i))
@table(108, bM())
def bU(i: Nat, p: Nat) -> Real:
    return (bC(i,p) - sum(bW(k,i)/sqrt(bW(k,k))*bU(k,p) for k in range(i))) / sqrt(bW(i,i))
@table(bM(), bM())
def bP(p: Nat, q: Nat) -> Real:
    return sum(bU(i,p)*bU(i,q) for i in range(108))
def bG(p: Nat, q: Nat, r: Nat, s: Nat) -> Real:
    return (4*bP(p,q)*bP(r,s) - bP(p,s)*bP(q,r) - bP(p,r)*bP(q,s)) * (bS(p,q)*bS(r,s))
def fast(c: Real, s: Real, d: Real) -> Real:
    return (c + abs(c)/60000000) / sqrt(d) if 16*s < d else c*sf(s,d)
def bT(p: Nat, q: Nat, r: Nat, s: Nat) -> Real:
    return fast(bG(p,q,r,s), bw(p,q)+bw(r,s), (bc(p,q,0)-bc(r,s,0))**2 + (bc(p,q,1)-bc(r,s,1))**2 + (bc(p,q,2)-bc(r,s,2))**2)
def wt(p: Nat, q: Nat) -> Real:
    return real(1) if p == q else real(2)
bE = sum(wt(p,r) * sum(real(0) if keep(p,q) == 0 else wt(p,q) * sum(real(0) if keep(r,s) == 0 else wt(r,s)*bT(p,q,r,s) for s in range(r+1)) for q in range(p+1)) for p in range(bM()) for r in range(p+1))
bN = sum(abs(bP(r,s))*bS(r,s) for r in range(bM()) for s in range(bM()))
@table(bM(), bM())
def bY(p: Nat, r: Nat) -> Real:
    return sum(abs(bP(p,s))*bS(r,s) for s in range(bM()))
def bD(p: Nat, q: Nat) -> Real:
    return bS(p,q) * (2*(1/sqrt(bw(p,q)))/sqrt(pi)) * (4*abs(bP(p,q))*bN + sum(abs(bP(q,r))*bY(p,r) + abs(bP(p,r))*bY(q,r) for r in range(bM())))
bErr = sum(bD(p,q) if keep(p,q) == 0 else real(0) for p in range(bM()) for q in range(bM()))
assert all(0 < ba(p) for p in range(bM()))
assert all(0 < bW(i,i) for i in range(108))
assert all(keep(p,q) == keep(q,p) for p in range(bM()) for q in range(bM()))
assert 1 - 1/60000000 <= erf(4)
assert all(show(NR(g) + sum((bP(p,q)+bP(p,q))*bH(g,p,q) for p in range(bM()) for q in range(bM())) + (bE + 2*bErr)/2) <= UB(g) for g in range(2))

def TB(g: Nat, t: Nat, a: Nat, j: Nat) -> Nat: ...
def cap(g: Nat, t: Nat) -> Nat: ...
def cq(g: Nat, a: Nat, k: Nat) -> Real: ...
def cv(g: Nat, a: Nat, k: Nat) -> Real: ...
def la(g: Nat, a: Nat) -> Real: ...
def vd(g: Nat) -> Real: ...
def w0(g: Nat) -> Real: ...
def wD(g: Nat, a: Nat, i: Nat) -> Real: ...
def fD(g: Nat, a: Nat, l: Nat, k: Nat, i: Nat) -> Real: ...
def gap(c: Nat, x: Nat, s: Nat) -> Nat:
    d = max(x - c, c - (x + s))
    return d * d
def box(g: Nat, t: Nat, n: Nat, x: Nat, y: Nat, z: Nat) -> Nat:
    s = 2**n
    return 0 if sum(TB(g,t,a,min(18200, (gap(XN(g,a,0),x,s) + gap(XN(g,a,1),y,s) + gap(XN(g,a,2),z,s)) // 195313)) for a in range(57)) <= cap(g,t) else 1 if n == 0 else sum(box(g,t,n-1,x+i*2**(n-1),y+j*2**(n-1),z+k*2**(n-1)) for i in range(2) for j in range(2) for k in range(2))
@table(40001)
def rr(i: Nat) -> Real:
    return real(i)**2 / 268435456
def hh(i: Nat) -> Real:
    return rr(i+1) - rr(i)
def tb(g: Nat, t: Nat, a: Nat, i: Nat) -> Real:
    return real(TB(g,t,a,min(18200, (i+1)**4 // 140737488355328))) / 1048576
def sr(s: Real, r: Real) -> Real:
    return 1/r - sf(s, r**2)
def sg(w: Real) -> Real:
    return 1/sqrt(2*pi*w)
def att(g: Nat, a: Nat, w: Real, r: Real) -> Real:
    return sum(cq(g,a,k)*sr(w+cv(g,a,k),r) for k in range(4)) + la(g,a)*sr(w+vd(g),r)
@table(2,57,40000)
def PP(g: Nat, a: Nat, i: Nat) -> Real:
    w = wD(g,a,i//20)
    y = la(g,a)*sr(w+vd(g),rr(i+1)+0.3001) - att(g,a,w,rr(i)) - (sg(w) - sg(w0(g))) + tb(g,1,a,i)
    return min(rr(i)**2*y, rr(i+1)**2*y)
def ff(g: Nat, a: Nat, l: Nat, k: Nat, i: Nat) -> Real:
    return fD(g,a,l,k,i//50)*(50-i%50) + fD(g,a,l,k,i//50+1)*(i%50)
def cc(g: Nat, a: Nat, l: Nat, i: Nat) -> Real:
    return PP(g,a,i) + tb(g,0,a,i)*real(l*(l+1))/2
def spring(p: Real, c: Real, h: Real) -> Real:
    return 2*(p + min(c,0)*h**2)/h
def step(j: Nat, a: Real, b: Real, c: Real, d: Real, e: Real, f: Real, k: Real, v: Real, x: Real, y: Real) -> Real:
    p = a + k
    s = b/p
    t = c/p
    D = d - b*s
    E = e - b*t
    F = f - c*t
    B = k*s + D*x + E*y
    C = k*t + E*x + F*y
    q = k + k - k*k/p + v + (k*s + B)*x + (k*t + C)*y
    return k - k*k/q if j == 0 else k*B/q if j == 1 else k*C/q if j == 2 else D - B*B/q if j == 3 else E - B*C/q if j == 4 else F - C*C/q if j == 5 else min(k, min(p, q))
def stp(g: Nat, a: Nat, l: Nat, i: Nat, j: Nat, A: Real, B: Real, C: Real, D: Real, E: Real, F: Real) -> Real:
    c = cc(g,a,l,i)
    h = hh(i)
    return step(j,A,B,C,D,E,F,spring(tb(g,0,a,i)*rr(i)**2/2,c,h),c*h,ff(g,a,l,0,i)*h,ff(g,a,l,1,i)*h)
def cQ(g: Nat, a: Nat, k: Nat) -> Real:
    return cq(g,a,k) if k < 4 else la(g,a) if k == 4 else -la(g,a)
def cV(g: Nat, a: Nat, k: Nat) -> Real:
    return cv(g,a,k) if k < 4 else vd(g)
def cG(g: Nat, k: Nat) -> Nat:
    return 1-g if k == 5 else g
def ds(g: Nat, a: Nat, h: Nat, b: Nat) -> Real:
    return (XX(g,a,0)-XX(h,b,0))**2 + (XX(g,a,1)-XX(h,b,1))**2 + (XX(g,a,2)-XX(h,b,2))**2
def selfE(g: Nat) -> Real:
    return sum(cQ(g,a,k)*sf(cV(g,a,k)+cV(g,b,j),ds(cG(g,k),a,cG(g,j),b))*cQ(g,b,j) for a in range(57) for k in range(6) for b in range(57) for j in range(6))
def fN(g: Nat, a: Nat, l: Nat, k: Nat) -> Real:
    return sum(hh(i+1)*(ff(g,a,l,k,i+1)**2/rr(i+1)**2) for i in range(39999))
def cost(g: Nat) -> Real:
    return sum(real(2*l+1)*sum(fN(g,a,l,k) for k in range(2)) for a in range(57) for l in range(3))
def fermi(g: Nat) -> Real:
    return real(cap(g,1))/1048576 + sg(w0(g)) + sum(att(g,a,w0(g),rr(40000)) for a in range(57))
def LB(g: Nat) -> Real:
    return (1+la(g,51))*NR(g) - la(g,51)*NR(1-g) - selfE(g)/2 - 216*fermi(g) - 2*cost(g)
@table(2,57,4,40000,6)
def QQ(g: Nat, a: Nat, l: Nat, i: Nat, j: Nat) -> Real:
    return (-(100*rr(1)**2) if j == 0 else real(1) if l < 3 and (j == 3 or j == 5) else real(0)) if i == 0 else stp(g,a,l,i,j,QQ(g,a,l,i-1,0),QQ(g,a,l,i-1,1),QQ(g,a,l,i-1,2),QQ(g,a,l,i-1,3),QQ(g,a,l,i-1,4),QQ(g,a,l,i-1,5))
assert all(1/2 <= tb(g,0,a,0) and all(0 < stp(g,a,l,i+1,6,QQ(g,a,l,i,0),QQ(g,a,l,i,1),QQ(g,a,l,i,2),QQ(g,a,l,i,3),QQ(g,a,l,i,4),QQ(g,a,l,i,5)) for i in range(39999)) and 0 <= QQ(g,a,l,39999,0) for g in range(2) for a in range(57) for l in range(4))
assert all(TB(g,t,a,j+1) <= TB(g,t,a,j) for g in range(2) for t in range(2) for a in range(57) for j in range(18200))
assert all(4 <= i or box(i//2,i%2,20,0,0,0) == 0 for i in range(8))
assert all(0 < vd(g) and 0 < w0(g) and 0 <= la(g,a) and real(ZZ(a)) + la(g,a) <= 50 and sum(cq(g,a,k) for k in range(4)) == real(ZZ(a)) and ds(g,a,1-g,a) <= 0.3001**2 and all(0 <= cq(g,a,k) and 0 < cv(g,a,k) for k in range(4)) and all(0 < wD(g,a,i) and wD(g,a,i) <= w0(g) and sg(wD(g,a,i)) <= 50 for i in range(2000)) for g in range(2) for a in range(57))

assert all(cap(g,0) == 1048576 and all(a == 51 or la(g,a) == 0 for a in range(57)) for g in range(2))
assert show((UB(1)-LB(0))/(1+la(0,51))) < 30.03564
assert show((UB(0)-LB(1))/(1+la(1,51))) < 30.31354
```

The certificate's arrays, by value or by size: TB: 2 × 2 × 57 × 18201; cap = [[1048576, 340574], [1048576, 338240]]; cq: 2 × 57 × 4; cv: 2 × 57 × 4; la: 2 × 57; vd = [0.25021659039438193, 0.24458066020778482]; w0 = [0.3476351711928486, 0.3424970346539293]; wD: 2 × 57 × 2000; fD: 2 × 57 × 4 × 2 × 801; ba: 506; bx: 506 × 3; bC: 108 × 506; bM = 506; keep: 506 × 506; UB = [-1415.7253, -1415.7353].

The calls to `show` printed:

```text
[-1415.725306822079612799929 +/- 4.00e-22]
[-1415.735306312680387408220 +/- 2.73e-22]
[30.03562625113432574994999 +/- 3.58e-24]
[30.31352657563309675058396 +/- 3.97e-24]
```

## Proof

Comments that start with `-->` or `/->` are Lean's own output: what is new in the first goal and its hypotheses before the next tactic, apart from very long entries. In them, … is a subterm that hasn't changed since that goal or hypothesis was last shown.

```lean
-- Left out here: 1193 repetitive declarations (Config, unit, unitOf, …, add_spins).
section
noncomputable section
open QM Finset Numerics
def RR (g a : ℕ) : Space := !₂[XX g a 0, XX g a 1, XX g a 2]
def nuc (g : ℕ) := nucleiOf 57 (fun a => (ZZ a : ℝ)) (XX g)
set_option maxHeartbeats 2000000 in
theorem nuc_eq : nuc 0 = moved ∧ nuc 1 = nuclei := by
  constructor <;>
  · simp only [nuc, nucleiOf, List.range, List.range.loop, List.map, moved, nuclei]
    repeat' (refine congrArg₂ List.cons ?_ ?_)
    all_goals norm_num [ZZ, XX, XN, X0]
theorem nr_eq (g) : nuclearRepulsion (nuc g) = NR g := by
  rw [nuc, nuclearRepulsion_nucleiOf]; /-> ⊢ ∑ a ∈ range 57, ∑ b ∈ range a, ↑(ZZ a) * ↑(ZZ b) / √(∑ k ∈ range 3, (XX g a k - XX g b k) ^ 2) = NR g -/ rfl
theorem sf_eq {s r : ℝ} (hs : 0 < s) (hr : 0 ≤ r) : sf s (r^2) = softCoulomb (1/√s) r := by
  unfold sf; split_ifs with h
  --> h : r ^ 2 < 123e-12  ⊢ 2 * (1 / √s) / √Real.pi * boys 0 (r ^ 2 / s) = softCoulomb (1 / √s) r
  · rw [softCoulomb_eq_boys, div_pow, Real.sq_sqrt hs.le]; push_cast; congr 2; /-> ⊢ r ^ 2 / s = 1 ^ 2 / s * r ^ 2 -/ ring
  --> h : ¬r ^ 2 < 123e-12  ⊢ erf √(r ^ 2 / s) / √(r ^ 2) = softCoulomb (1 / √s) r
  · rw [softCoulomb_eq_erf _ (by rintro rfl; norm_num at h), Real.sqrt_div (sq_nonneg _), Real.sqrt_sq hr]; congr 2; /-> ⊢ r / √s = 1 / √s * r -/ ring
theorem nsq (x y : Space) : ‖x-y‖^2 = (x 0-y 0)^2+(x 1-y 1)^2+(x 2-y 2)^2 := by
  simp [EuclideanSpace.norm_sq_eq, Fin.sum_univ_three]
end
end

-- Module Up
def Up.Facts : Prop :=
  (∀ «p» : ℕ, «p» < (Numerics.«bM») → ((0 : ℝ) < (Numerics.«ba» «p»))) ∧
  (∀ «i» : ℕ, «i» < (108 : ℕ) → ((0 : ℝ) < (Numerics.«bW» «i» «i»))) ∧
  (∀ «p» : ℕ, «p» < (Numerics.«bM») → (∀ «q» : ℕ, «q» < (Numerics.«bM») → ((Numerics.«keep» «p» «q») = (Numerics.«keep» «q» «p»)))) ∧
  (((1 : ℝ) - ((1 : ℝ) / (60000000 : ℝ))) ≤ (Numerics.erf (4 : ℝ))) ∧
  (∀ «g» : ℕ, «g» < (2 : ℕ) → (((((Numerics.«NR» «g») + (∑ «p» ∈ Finset.range (Numerics.«bM»), (∑ «q» ∈ Finset.range (Numerics.«bM»), (((Numerics.«bP» «p» «q») + (Numerics.«bP» «p» «q»)) * (Numerics.«bH» «g» «p» «q»))))) + ((Numerics.«bE» + ((2 : ℝ) * Numerics.«bErr»)) / (2 : ℝ)))) ≤ (Numerics.«UB» «g»))) ∧
  True
section
noncomputable section
open QM Finset Numerics
namespace Upp
def cen (p : ℕ) : Space := .toLp 2 fun k => bx p k
def bf (p : ℕ) := gto (ba p) (cen p) (fun _ => 0)
def pc (p q : ℕ) := productCentre (ba p) (cen p) (ba q) (cen q)
variable {p q r s : ℕ}
theorem tr (h : 0 < ba p) : Trial (bf p) := by unfold bf; /-> ⊢ Trial (gto (ba p) (cen p) fun x => 0) -/ fun_prop (disch := assumption)
theorem ov (hp : 0 < ba p) (hq : 0 < ba q) : ∫ x, bf p x * bf q x = bS p q := by
  unfold bf bS; rw [gto_overlap (by positivity), prod_range]; /-> ⊢ ∏ k, qm_overlap (ba p) ((cen p).ofLp k) 0 (ba q) ((cen q).ofLp k) 0 = ∏ i, qm_overlap (ba p) (bx p ↑i) 0 (ba q) (bx q ↑i) 0 -/ rfl
def kk (p q k : ℕ) := qm_product (ba p) (bx p k) 0 (ba q) (bx q k) 0 0
theorem kk_eq (p q k) : kk p q k = Real.exp (-(ba p*ba q/(ba p+ba q))*(bx p k-bx q k)^2) := by
  simp only [kk, qm_product]; rw [qm_expansion]; simp
theorem S_eq (p q) : bS p q = kk p q 0*kk p q 1*kk p q 2*√(Real.pi/(ba p+ba q))^3 := by
  simp only [bS, prod_range_succ, prod_range_zero, qm_overlap, kk]; ring
theorem S_nn (p q) : 0 ≤ bS p q := by simp only [S_eq, kk_eq]; /-> ⊢ 0 ≤ Real.exp (-(ba p * ba q / (ba p + ba q)) * (bx p 0 - bx q 0) ^ 2) * Real.exp (-(ba p * ba q / (ba p + ba q)) * (bx p 1 - bx q 1) ^ 2) * Real.exp (-(ba p * ba q / (ba p + ba q)) * (bx p 2 - bx q 2) ^ 2) * √(Real.pi / (ba p + ba q)) ^ 3 -/ positivity
theorem S_sy (p q) : bS p q = bS q p := by
  have this (k) : kk p q k = kk q p k := by simp only [kk_eq]; congr 1; /-> ⊢ -(ba p * ba q / (ba p + ba q)) * (bx p k - bx q k) ^ 2 = -(ba q * ba p / (ba q + ba p)) * (bx q k - bx p k) ^ 2 -/ ring
  simp only [S_eq, this, add_comm]
theorem P_sy (p q) : bP p q = bP q p := by simp only [bP, mul_comm]
theorem hc (a : ℝ) (X : Space) : hermiteCoulomb 0 a ![0,0,0] X = boys 0 (a*‖X‖^2) := by
  have c (x) : qm_gauss_coefficient 0 0 x = 1 := by rw [qm_gauss_coefficient]; simp
  rw [hermiteCoulomb_eq_sum]; simp [EuclideanSpace.norm_sq_eq, Fin.sum_univ_three, c]
theorem hS (p q F) : hermiteSum (ba p) (cen p) (fun _ => 0) (ba q) (cen q) (fun _ => 0) F = kk p q 0*kk p q 1*kk p q 2*F ![0,0,0] := by
  simp [hermiteSum, kk, cen, mul_assoc]
theorem sqq {a : ℝ} (h : 0 < a) : ∃ b, 0 < b ∧ a = b^2 := ⟨√a, by positivity, (Real.sq_sqrt h.le).symm⟩
theorem co (hp : 0 < ba p) (hq : 0 < ba q) (C : Space) : ∫ x, 1/‖x-C‖*(bf p x*bf q x) = bS p q * sf (bw p q) (‖pc p q-C‖^2) := by
  have h := add_pos hp hq
  --> h : 0 < ba p + ba q
  unfold bf bw pc; push_cast
  --> ⊢ ∫ (x : Space), 1 / ‖x - C‖ * (gto (ba p) (cen p) (fun x => 0) x * gto (ba q) (cen q) (fun x => 0) x) = bS p q * sf (1 / (ba p + ba q)) (‖productCentre (ba p) (cen p) (ba q) (cen q) - C‖ ^ 2)
  rw [gto_coulomb h, hS, hc, sf_eq (by positivity) (norm_nonneg _), softCoulomb_eq_boys, S_eq]
  --> ⊢ 2 * Real.pi / (ba p + ba q) * (kk p q 0 * kk p q 1 * kk p q 2 * boys 0 ((ba p + ba q) * … ^ 2)) = kk p q 0 * kk p q 1 * kk p q 2 * √(Real.pi / (ba p + ba q)) ^ 3 * (2 * (1 / √(1 / (ba p + ba q))) / √Real.pi * boys 0 ((1 / √(1 / (ba p + ba q))) ^ 2 * ‖productCentre (ba p) (cen p) (ba q) (cen q) - C‖ ^ 2))
  obtain ⟨a, ha, e⟩ := sqq h
  --> a : ℝ;  ha : 0 < a;  e : ba p + ba q = a ^ 2
  obtain ⟨b, hb, f⟩ := sqq Real.pi_pos
  --> b : ℝ;  hb : 0 < b;  f : Real.pi = b ^ 2
  rw [e, f]; simp only [Real.sqrt_div (sq_nonneg _), one_div, Real.sqrt_inv, inv_inv, Real.sqrt_sq ha.le, Real.sqrt_sq hb.le]
  --> ⊢ 2 * b ^ 2 / a ^ 2 * (kk p q 0 * kk p q 1 * kk p q 2 * boys 0 (a ^ 2 * …)) = kk p q 0 * kk p q 1 * kk p q 2 * (b / a) ^ 3 * (2 * a / b * boys 0 (a ^ 2 * …))
  field_simp
def K (p q r s : ℕ) := softCoulomb (1/√(bw p q+bw r s)) ‖pc p q-pc r s‖
theorem eri (hp : 0 < ba p) (hq : 0 < ba q) (hr : 0 < ba r) (hs : 0 < ba s) :
    ∫ x, ∫ y, bf p x*bf q x*(bf r y*bf s y)/‖x-y‖ = bS p q*bS r s*K p q r s := by
  have h := add_pos hp hq
  --> h : 0 < ba p + ba q
  have h' := add_pos hr hs
  --> h' : 0 < ba r + ba s
  unfold K bf bw pc; push_cast
  --> ⊢ ∫ (x : Space) (y : Space), gto (ba p) (cen p) (fun x => 0) x * gto (ba q) (cen q) (fun x => 0) x * (gto (ba r) (cen r) (fun x => 0) y * gto (ba s) (cen s) (fun x => 0) y) / ‖x - y‖ = bS p q * bS r s * softCoulomb (1 / √(1 / (ba p + ba q) + 1 / (ba r + ba s))) ‖productCentre (ba p) (cen p) (ba q) (cen q) - productCentre (ba r) (cen r) (ba s) (cen s)‖
  rw [gto_repulsion h h', hS, hS, show (![0,0,0]+![0,0,0] : Fin 3 → ℕ) = ![0,0,0] by decide, hc, softCoulomb_eq_boys, S_eq, S_eq]
  obtain ⟨a, ha, e⟩ := sqq h
  --> a : ℝ;  ha : 0 < a;  e : ba p + ba q = a ^ 2  ⊢ (long)
  obtain ⟨c, hc, e'⟩ := sqq h'
  --> c : ℝ;  hc : 0 < c;  e' : ba r + ba s = c ^ 2  ⊢ (long)
  obtain ⟨b, hb, f⟩ := sqq Real.pi_pos
  --> b : ℝ;  hb : 0 < b;  f : Real.pi = b ^ 2  ⊢ (long)
  obtain ⟨d, hd, g⟩ := sqq (show 0 < a^2+c^2 by positivity)
  --> d : ℝ;  hd : 0 < d;  g : a ^ 2 + c ^ 2 = d ^ 2  ⊢ (long)
  have : 1/a^2+1/c^2 = (d/(a*c))^2 := by field_simp; /-> ⊢ c ^ 2 + a ^ 2 = d ^ 2 -/ linarith
  rw [e, e', f, this, g, Real.sqrt_sq (by positivity)]
  simp [Real.sqrt_sq, ha.le, hb.le, hc.le, hd.le, div_pow, mul_pow]
  --> ⊢ 2 * (b ^ 2) ^ 2 * (b / d) / (a ^ 2 * c ^ 2) * (kk p q 0 * kk p q 1 * kk p q 2 * (kk r s 0 * kk r s 1 * kk r s 2 * boys 0 (a ^ 2 * c ^ 2 / d ^ 2 * … ^ 2))) = kk p q 0 * kk p q 1 * kk p q 2 * (b ^ 3 / a ^ 3) * (kk r s 0 * kk r s 1 * kk r s 2 * (b ^ 3 / c ^ 3)) * (2 * (a * c / d) / b * boys 0 (a ^ 2 * c ^ 2 / d ^ 2 * ‖productCentre (ba p) (cen p) (ba q) (cen q) - productCentre (ba r) (cen r) (ba s) (cen s)‖ ^ 2))
  field_simp
theorem one (hp : 0 < ba p) (hq : 0 < ba q) (g) : form₁ (fun y => -((nuc g).map fun n => n.1/‖y-n.2‖).sum) (bf p) (bf q) = bH g p q := by
  have a := tr hp
  --> a : Trial (bf p)
  have b := tr hq
  --> b : Trial (bf q)
  have e (y : Space) : ((nuc g).map fun n => n.1/‖y-n.2‖).sum = ∑ a ∈ range 57, (ZZ a:ℝ)*(1/‖y-RR g a‖) := by
    simp only [nuc, sum_nucleiOf, RR, mul_one_div]
  simp only [e, form₁, neg_mul, sum_mul, mul_assoc, ← sub_eq_add_neg]
  --> ⊢ ∫ (x : Space), ∑ k, pd (unit k) (bf p) x * pd (unit k) (bf q) x / 2 - ∑ x_1 ∈ range 57, ↑(ZZ x_1) * (1 / ‖x - RR g x_1‖ * (bf p x * bf q x)) = bH g p q
  rw [integral_sub (by fun_prop) (by fun_prop), integral_finsetSum _ (by intros; fun_prop), integral_finsetSum _ (by intros; /-> a✝ : i✝ ∈ range 57  ⊢ Integrable (fun a => ↑(ZZ i✝) * (1 / ‖a - RR g i✝‖ * (bf p a * bf q a))) volume -/ fun_prop)]
  --> ⊢ (∑ i, ∫ (a : Space), pd (unit i) (bf p) a * pd (unit i) (bf q) a / 2) - ∑ i ∈ range 57, ∫ (a : Space), ↑(ZZ i) * (1 / ‖a - RR g i‖ * (bf p a * bf q a)) = bH g p q
  simp only [integral_const_mul, co hp hq, integral_div, nsq, ← sum_div]
  --> ⊢ (∑ i, ∫ (a : Space), …) / 2 - ∑ x ∈ range 57, ↑(ZZ x) * (bS p q * sf (bw p q) (((pc p q).ofLp 0 - (RR g x).ofLp 0) ^ 2 + ((pc p q).ofLp 1 - (RR g x).ofLp 1) ^ 2 + ((pc p q).ofLp 2 - (RR g x).ofLp 2) ^ 2)) = bH g p q
  unfold bH
  --> ⊢ … = (∑ k ∈ range 3, ∏ j ∈ range 3, if j = k then qm_slopes (ba p) (bx p j) 0 (ba q) (bx q j) 0 else qm_overlap (ba p) (bx p j) 0 (ba q) (bx q j) 0) / 2 - ∑ a ∈ range 57, ↑(ZZ a) * (bS p q * sf (bw p q) ((bc p q 0 - XX g a 0) ^ 2 + (bc p q 1 - XX g a 1) ^ 2 + (bc p q 2 - XX g a 2) ^ 2))
  refine congrArg₂ _ ?_ rfl
  --> ⊢ (∑ i, ∫ (a : Space), pd (unit i) (bf p) a * pd (unit i) (bf q) a) / 2 = (∑ k ∈ range 3, ∏ j ∈ range 3, if j = k then qm_slopes (ba p) (bx p j) 0 (ba q) (bx q j) 0 else qm_overlap (ba p) (bx p j) 0 (ba q) (bx q j) 0) / 2
  simp only [bf, gto_slopes (add_pos hp hq), sum_range, prod_range, Fin.val_inj]; /-> ⊢ (∑ i, ∏ x, if x = i then qm_slopes (ba p) ((cen p).ofLp x) 0 (ba q) ((cen q).ofLp x) 0 else qm_overlap (ba p) ((cen p).ofLp x) 0 (ba q) ((cen q).ofLp x) 0) / 2 = (∑ x, ∏ x_1, if x_1 = x then qm_slopes (ba p) (bx p ↑x_1) 0 (ba q) (bx q ↑x_1) 0 else qm_overlap (ba p) (bx p ↑x_1) 0 (ba q) (bx q ↑x_1) 0) / 2 -/ rfl
def T (p q r s : ℕ) := bG p q r s*K p q r s
theorem K1 (p q r s) : K p q r s = K p q s r := by simp only [K, bw, pc, productCentre, add_comm]
theorem T1 (p q r s) : T p q r s = T p q s r := by
  simp only [T, bG, K1 p q r s, S_sy r s, P_sy r s]; /-> ⊢ (4 * bP p q * bP s r - bP p s * bP q r - bP p r * bP q s) * (bS p q * bS s r) * K p q s r = (4 * bP p q * bP s r - bP p r * bP q s - bP p s * bP q r) * (bS p q * bS s r) * K p q s r -/ ring
theorem T2 (p q r s) : T p q r s = T r s p q := by
  simp only [T, bG, K, norm_sub_rev (pc p q), add_comm (bw p q), P_sy r p, P_sy r q, P_sy s p, P_sy s q]; /-> ⊢ (4 * bP p q * bP r s - bP p s * bP q r - bP p r * bP q s) * (bS p q * bS r s) * softCoulomb (1 / √(bw r s + bw p q)) ‖pc r s - pc p q‖ = (4 * bP r s * bP p q - bP q r * bP p s - bP p r * bP q s) * (bS r s * bS p q) * softCoulomb (1 / √(bw r s + bw p q)) ‖pc r s - pc p q‖ -/ ring
theorem tri (n : ℕ) (F : ℕ → ℕ → ℝ) (h : ∀ p < n, ∀ q < n, F p q = F q p) :
    ∑ p ∈ range n, ∑ q ∈ range n, F p q = ∑ p ∈ range n, ∑ q ∈ range (p+1), wt p q*F p q := …  -- left out, as it's proved elsewhere
theorem fast_ge (h : 1-1/60000000 ≤ erf 4) (c : ℝ) {s r : ℝ} (hs : 0 < s) (hr : 0 ≤ r) : c*softCoulomb (1/√s) r ≤ fast c s (r^2) := by
  unfold fast; push_cast; split_ifs with k
  --> k : 16 * s < r ^ 2  ⊢ c * softCoulomb (1 / √s) r ≤ (c + |c| / 60000000) / √(r ^ 2)
  · have r0 : 0 < r := hr.lt_of_ne (by rintro rfl; /-> hr : 0 ≤ 0;  k : 16 * s < 0 ^ 2  ⊢ False -/ linarith)
    have a := softCoulomb_le (1/√s) r0
    --> a : softCoulomb (1 / √s) r ≤ 1 / r
    have b := softCoulomb_mono r (show 4/r ≤ 1/√s by
      rw [div_le_div_iff₀ r0 (by positivity)]; /-> ⊢ 4 * √s ≤ 1 * r -/ nlinarith [Real.sq_sqrt hs.le, Real.sqrt_nonneg s])
    --> b : (fun x => softCoulomb x r) (4 / r) ≤ (fun x => softCoulomb x r) (1 / √s)
    simp only at b
    --> b : softCoulomb (4 / r) r ≤ softCoulomb (1 / √s) r
    rw [softCoulomb_eq_erf _ r0.ne', div_mul_cancel₀ _ r0.ne'] at b
    --> b : erf 4 / r ≤ softCoulomb (1 / √s) r
    replace b := (div_le_div_of_nonneg_right h hr).trans b
    --> b : (1 - 1 / 60000000) / r ≤ softCoulomb (1 / √s) r
    rw [Real.sqrt_sq hr]
    --> ⊢ c * softCoulomb (1 / √s) r ≤ (c + |c| / 60000000) / r
    rcases le_total 0 c with u | u
    --> u : 0 ≤ c
    · refine (mul_le_mul_of_nonneg_left a u).trans ?_
      --> ⊢ c * (1 / r) ≤ (c + |c| / 60000000) / r
      rw [mul_one_div]; gcongr; /-> ⊢ c ≤ c + |c| / 60000000 -/ linarith [abs_nonneg c]
    --> u : c ≤ 0
    · refine (mul_le_mul_of_nonpos_left b u).trans_eq ?_
      --> ⊢ c * ((1 - 1 / 60000000) / r) = (c + |c| / 60000000) / r
      rw [abs_of_nonpos u]; /-> ⊢ c * ((1 - 1 / 60000000) / r) = (c + -c / 60000000) / r -/ ring
  --> k : ¬16 * s < r ^ 2  ⊢ c * softCoulomb (1 / √s) r ≤ c * sf s (r ^ 2)
  · rw [sf_eq hs hr]
theorem two (h : Up.Facts) : ∑ p ∈ range bM, ∑ q ∈ range bM, ∑ r ∈ range bM, ∑ s ∈ range bM, T p q r s ≤ bE+2*bErr := by
  obtain ⟨ha, -, hk, he, -⟩ := h
  --> ha : ∀ p < bM, 0 < ba p;  hk : ∀ p < bM, ∀ q < bM, keep p q = keep q p;  he : 1 - 1 / 60000000 ≤ erf 4
  have w (p) (hp : p ∈ range bM) (q) (hq : q ∈ range bM) : 0 < bw p q := by
    have a := ha p (mem_range.1 hp); have b := ha q (mem_range.1 hq); unfold bw; push_cast at *; /-> a : 0 < ba p;  b : 0 < ba q  ⊢ 0 < 1 / (ba p + ba q) -/ positivity
  let A (p q r s) := if keep p q = 0 then 0 else if keep r s = 0 then 0 else T p q r s
  let D (p q r s) := if keep p q = 0 then |T p q r s| else 0
  let S (F : ℕ → ℕ → ℕ → ℕ → ℝ) := ∑ p ∈ range bM, ∑ q ∈ range bM, ∑ r ∈ range bM, ∑ s ∈ range bM, F p q r s
  have h1 : S T ≤ S A + S D + S fun p q r s => D r s p q := by
    simp only [S, ← sum_add_distrib]; gcongr with p _ q _ r _ s _
    --> p : ℕ;  a✝³ : p ∈ range bM;  q : ℕ;  a✝² : q ∈ range bM;  r : ℕ;  a✝¹ : r ∈ range bM;  s : ℕ
    --> a✝ : s ∈ range bM  ⊢ T p q r s ≤ A p q r s + D p q r s + D r s p q
    simp only [A, D, T2 r s p q]; /-> ⊢ T p q r s ≤ ((if keep p q = 0 then 0 else if keep r s = 0 then 0 else T p q r s) + if keep p q = 0 then |T p q r s| else 0) + if keep r s = 0 then |T p q r s| else 0 -/ split_ifs <;> linarith [le_abs_self (T p q r s), abs_nonneg (T p q r s)]
  have h2 : (S fun p q r s => D r s p q) = S D := by
    simpa only [sum_product] using sum_comm (s := range bM ×ˢ range bM) (t := range bM ×ˢ range bM) (f := fun a b => D b.1 b.2 a.1 a.2)
  have h3 : S D ≤ bErr := by
    refine sum_le_sum fun p hp => sum_le_sum fun q hq => ?_
    --> p : ℕ;  hp : p ∈ range bM;  q : ℕ;  hq : q ∈ range bM
    --> ⊢ ∑ r ∈ range bM, ∑ s ∈ range bM, D p q r s ≤ if keep p q = 0 then bD p q else 0
    simp only [D]; split_ifs; swap; /-> h✝ : ¬keep p q = 0  ⊢ ∑ x ∈ range bM, ∑ x ∈ range bM, 0 ≤ 0 -/ · simp
    --> h✝ : keep p q = 0  ⊢ ∑ x ∈ range bM, ∑ x_1 ∈ range bM, |T p q x x_1| ≤ bD p q
    simp only [bD, bN, bY, mul_sum, ← sum_add_distrib]
    --> ⊢ … ≤ ∑ x ∈ range bM, ∑ i ∈ range bM, bS p q * (2 * (1 / √(bw p q)) / √Real.pi) * (4 * |bP p q| * (|bP x i| * bS x i) + (|bP q x| * (|bP p i| * bS x i) + |bP p x| * (|bP q i| * bS x i)))
    refine sum_le_sum fun r hr => sum_le_sum fun s hs => ?_
    --> r : ℕ;  hr : r ∈ range bM;  s : ℕ;  hs : s ∈ range bM
    --> ⊢ |T p q r s| ≤ … * (4 * |bP p q| * (|bP r s| * bS r s) + (|bP q r| * (|bP p s| * bS r s) + |bP p r| * (|bP q s| * bS r s)))
    have a := w p hp q hq; have b := w r hr s hs
    --> a : 0 < bw p q;  b : 0 < bw r s
    have k : |K p q r s| ≤ 2*(1/√(bw p q))/√Real.pi := (abs_softCoulomb_le (by positivity) _).trans (by gcongr; /-> ⊢ bw p q ≤ bw p q + bw r s -/ linarith)
    have c := S_nn p q; have d := S_nn r s
    --> c : 0 ≤ bS p q;  d : 0 ≤ bS r s
    have g := (abs_sub (4*bP p q*bP r s-bP p s*bP q r) (bP p r*bP q s)).trans (add_le_add (abs_sub _ _) le_rfl)
    --> g : |4 * bP p q * bP r s - bP p s * bP q r - bP p r * bP q s| ≤ |4 * bP p q * bP r s| + |bP p s * bP q r| + |bP p r * bP q s|
    have := mul_le_mul_of_nonneg_left (mul_le_mul g k (abs_nonneg _) (by positivity)) (mul_nonneg c d)
    --> this : bS p q * bS r s * (|4 * bP p q * bP r s - bP p s * bP q r - bP p r * bP q s| * |K p q r s|) ≤ bS p q * bS r s * ((|4 * bP p q * bP r s| + |bP p s * bP q r| + |bP p r * bP q s|) * (2 * (1 / √(bw p q)) / √Real.pi))
    simp only [T, bG, abs_mul, abs_of_nonneg c, abs_of_nonneg d, Nat.cast_ofNat, Nat.cast_one, Nat.abs_ofNat] at this ⊢
    --> this : … ≤ bS p q * bS r s * ((4 * |bP p q| * |bP r s| + |bP p s| * |bP q r| + |bP p r| * |bP q s|) * (2 * (1 / √(bw p q)) / √Real.pi))
    --> ⊢ |4 * bP p q * bP r s - bP p s * bP q r - bP p r * bP q s| * (bS p q * bS r s) * |K p q r s| ≤ …
    linarith
  have A2 (p q r s) : A p q r s = A r s p q := by simp only [A, T2 p q r s]; /-> ⊢ (if keep p q = 0 then 0 else if keep r s = 0 then 0 else T r s p q) = if keep r s = 0 then 0 else if keep p q = 0 then 0 else T r s p q -/ split_ifs <;> rfl
  have A1 (p q r s) (hr : r < bM) (hs : s < bM) : A p q r s = A p q s r := by
    simp only [A, T1 p q r s, hk r hr s hs]
  have h4 : S A = ∑ p ∈ range bM, ∑ r ∈ range bM, ∑ q ∈ range (p+1), wt p q*∑ s ∈ range (r+1), wt r s*A p q r s := by
    simp only [S]
    --> ⊢ ∑ p ∈ range bM, ∑ q ∈ range bM, ∑ r ∈ range bM, ∑ s ∈ range bM, A p q r s = …
    rw [tri _ _ fun p hp q hq => sum_congr rfl fun r _ => sum_congr rfl fun s _ => by rw [A2, A1 _ _ _ _ hp hq, A2]]
    --> ⊢ ∑ p ∈ range bM, ∑ q ∈ range (p + 1), wt p q * … = …
    refine sum_congr rfl fun p _ => ?_
    --> p : ℕ;  x✝ : p ∈ range bM
    --> ⊢ ∑ q ∈ range (p + 1), wt p q * ∑ r ∈ range bM, ∑ s ∈ range bM, A p q r s = ∑ r ∈ range bM, ∑ q ∈ range (p + 1), wt p q * ∑ s ∈ range (r + 1), wt r s * A p q r s
    rw [sum_comm]; refine sum_congr rfl fun q _ => ?_
    --> q : ℕ;  x✝ : q ∈ range (p + 1)
    --> ⊢ … = ∑ x ∈ range bM, wt p q * ∑ s ∈ range (x + 1), wt x s * A p q x s
    rw [tri _ _ fun r hr s hs => A1 p q r s hr hs, mul_sum]
  have w0 (p q) : 0 ≤ wt p q := by unfold wt; /-> ⊢ 0 ≤ if p = q then 1 else 2 -/ positivity
  have h5 : S A ≤ bE := by
    rw [h4, tri]
    --> ⊢ ∑ p ∈ range bM, ∑ q ∈ range (p + 1), wt p q * ∑ q_1 ∈ range (p + 1), wt p q_1 * ∑ s ∈ range (q + 1), wt q s * A p q_1 q s ≤ bE
    · refine sum_le_sum fun p hp => sum_le_sum fun r hr => mul_le_mul_of_nonneg_left (sum_le_sum fun q hq => ?_) (w0 _ _)
      --> p : ℕ;  hp : p ∈ range bM;  r : ℕ;  hr : r ∈ range (p + 1);  q : ℕ;  hq : q ∈ range (p + 1)
      --> ⊢ wt p q * ∑ s ∈ range (r + 1), wt r s * A p q r s ≤ if keep p q = 0 then 0 else wt p q * ∑ s ∈ range (r + 1), if keep r s = 0 then 0 else wt r s * bT p q r s
      simp only [A]; split_ifs; /-> h✝ : keep p q = 0  ⊢ wt p q * ∑ x ∈ range (r + 1), wt r x * 0 ≤ 0 -/ · simp
      --> h✝ : ¬keep p q = 0
      --> ⊢ (wt p q * ∑ x ∈ range (r + 1), wt r x * if keep r x = 0 then 0 else T p q r x) ≤ …
      refine mul_le_mul_of_nonneg_left (sum_le_sum fun s hs => ?_) (w0 _ _)
      --> s : ℕ;  hs : s ∈ range (r + 1)
      --> ⊢ (wt r s * if keep r s = 0 then 0 else T p q r s) ≤ if keep r s = 0 then 0 else wt r s * bT p q r s
      split_ifs; /-> h✝ : keep r s = 0  ⊢ wt r s * 0 ≤ 0 -/ · simp
      --> h✝ : ¬keep r s = 0  ⊢ wt r s * T p q r s ≤ wt r s * bT p q r s
      refine mul_le_mul_of_nonneg_left ?_ (w0 _ _)
      --> ⊢ T p q r s ≤ bT p q r s
      simp only [mem_range] at w hp hq hr hs
      --> w : ∀ p < bM, ∀ q < bM, 0 < bw p q;  hp : p < bM;  hq : q < p + 1;  hr : r < p + 1;  hs : s < r + 1
      have := fast_ge (by simpa using he) (bG p q r s) (add_pos (w p hp q (by omega)) (w r (by omega) s (by omega))) (norm_nonneg (pc p q-pc r s))
      --> this : bG p q r s * softCoulomb (1 / √(bw p q + bw r s)) ‖pc p q - pc r s‖ ≤ fast (bG p q r s) (bw p q + bw r s) (‖pc p q - pc r s‖ ^ 2)
      rw [nsq] at this; /-> this : … ≤ fast (bG p q r s) (bw p q + bw r s) (((pc p q).ofLp 0 - (pc r s).ofLp 0) ^ 2 + ((pc p q).ofLp 1 - (pc r s).ofLp 1) ^ 2 + ((pc p q).ofLp 2 - (pc r s).ofLp 2) ^ 2) -/ exact this
    --> ⊢ ∀ p < bM, ∀ q < bM, ∑ q_1 ∈ range (p + 1), wt p q_1 * ∑ s ∈ range (q + 1), wt q s * A p q_1 q s = ∑ q_1 ∈ range (q + 1), wt q q_1 * ∑ s ∈ range (p + 1), wt p s * A q q_1 p s
    · intro p _ r _; simp only [mul_sum]; rw [sum_comm]
      --> p : ℕ;  a✝¹ : p < bM;  r : ℕ;  a✝ : r < bM
      --> ⊢ ∑ y ∈ range (r + 1), ∑ x ∈ range (p + 1), wt p x * (wt r y * A p x r y) = ∑ x ∈ range (r + 1), ∑ i ∈ range (p + 1), wt r x * (wt p i * A r x p i)
      exact sum_congr rfl fun _ _ => sum_congr rfl fun _ _ => by rw [A2]; /-> x✝² : x✝³ ∈ range (r + 1);  x✝ : x✝¹ ∈ range (p + 1)  ⊢ wt p x✝¹ * (wt r x✝³ * A r x✝³ p x✝¹) = wt r x✝³ * (wt p x✝¹ * A r x✝³ p x✝¹) -/ ring
  change S T ≤ _; /-> ⊢ S T ≤ bE + 2 * bErr -/ linarith
theorem upper (h : Up.Facts) (g) (hg : g < 2) : (molecule 216 108 (nuc g)).groundEnergy ≤ UB g := by
  have t := two h
  --> t : ∑ p ∈ range bM, ∑ q ∈ range bM, ∑ r ∈ range bM, ∑ s ∈ range bM, T p q r s ≤ bE + 2 * bErr
  obtain ⟨ha, hw, -, -, hu⟩ := h
  --> ha : ∀ p < bM, 0 < ba p;  hw : ∀ i < 108, 0 < bW i i
  --> hu : (∀ g < 2, NR g + ∑ p ∈ range bM, ∑ q ∈ range bM, (bP p q + bP p q) * bH g p q + (bE + 2 * bErr) / 2 ≤ UB g) ∧ True
  have hb := fun p hp => tr (ha p hp)
  --> hb : ∀ p < bM, Trial (bf p)
  have o : Orbitals 108 (combine bM bf bU) := orbitals_of_gramSchmidt hb bS bC bW (fun p hp q hq => ov (ha p hp) (ha q hq))
    (fun j _ i _ => by rw [bW]; rfl) (fun i p => by rw [bU]) hw
  obtain ⟨a, b, c⟩ := occupy_spec (N := 216) o o rfl
  --> a : Trial (occupy 216 108 (combine bM bf bU) (combine bM bf bU))
  --> b : Pauli 108 (occupy 216 108 (combine bM bf bU) (combine bM bf bU))
  --> c : ∫ (x : Config 216), occupy 216 108 (combine bM bf bU) (combine bM bf bU) x ^ 2 = 1
  refine (regular_molecule _ _ _).groundEnergy_le ((smoothable_pauli _).admits a b) (by rw [c]; norm_num) ?_
  --> ⊢ (molecule 216 108 (nuc g)).energy (occupy 216 108 (combine bM bf bU) (combine bM bf bU)) ≤ UB g * ∫ (x : Config 216), occupy 216 108 (combine bM bf bU) (combine bM bf bU) x ^ 2
  rw [c, mul_one, ← form_self, (elements_molecule 216 108 (nuc g)).density hb (P := bP) (Q := bP) o o rfl (fun _ _ => rfl) (fun _ _ => rfl), nr_eq]
  --> ⊢ NR g + ∑ p ∈ range bM, ∑ q ∈ range bM, (bP p q + bP p q) * form₁ (fun y => -(List.map (fun n => n.1 / ‖y - n.2‖) (nuc g)).sum) (bf p) (bf q) + (∑ p ∈ range bM, ∑ q ∈ range bM, ∑ r ∈ range bM, ∑ s ∈ range bM, ((bP p q + bP p q) * (bP r s + bP r s) - bP p s * bP q r - bP p s * bP q r) * ∫ (y : Space) (z : Space), (bf p * bf q) y * (bf r * bf s) z / ‖y - z‖) / 2 ≤ UB g
  refine le_trans (add_le_add (add_le_add le_rfl (le_of_eq ?_)) (div_le_div_of_nonneg_right (le_trans (le_of_eq ?_) t) (by norm_num))) (hu.1 g hg)
  --> ⊢ … = ∑ p ∈ range bM, ∑ q ∈ range bM, (bP p q + bP p q) * bH g p q
  all_goals refine sum_congr rfl fun p hp => sum_congr rfl fun q hq => ?_
  --> p : ℕ;  hp : p ∈ range bM;  q : ℕ;  hq : q ∈ range bM  ⊢ … = (bP p q + bP p q) * bH g p q
  all_goals rw [mem_range] at hp hq
  --> hp : p < bM;  hq : q < bM
  · rw [one (ha p hp) (ha q hq)]
  --> hp : p < bM;  hq : q < bM
  --> ⊢ ∑ r ∈ range bM, ∑ s ∈ range bM, ((bP p q + bP p q) * (bP r s + bP r s) - bP p s * bP q r - bP p s * bP q r) * ∫ (y : Space) (z : Space), (bf p * bf q) y * (bf r * bf s) z / ‖y - z‖ = ∑ r ∈ range bM, ∑ s ∈ range bM, T p q r s
  · let F (r s) := bP p r*bP q s*bS p q*bS r s*K p q r s
    trans ∑ r ∈ range bM, ∑ s ∈ range bM, (T p q r s+F r s-F s r)
    --> ⊢ … = ∑ r ∈ range bM, ∑ s ∈ range bM, (T p q r s + F r s - F s r)
    · refine sum_congr rfl fun r hr => sum_congr rfl fun s hs => ?_
      --> r : ℕ;  hr : r ∈ range bM;  s : ℕ;  hs : s ∈ range bM  ⊢ … = T p q r s + F r s - F s r
      rw [mem_range] at hr hs
      --> hr : r < bM;  hs : s < bM
      simp only [Pi.mul_apply, eri (ha p hp) (ha q hq) (ha r hr) (ha s hs), F, T, bG, K1 p q s r, S_sy s r]; push_cast; /-> ⊢ … * (bS p q * bS r s * K p q r s) = (4 * bP p q * bP r s - bP p s * bP q r - bP p r * bP q s) * (bS p q * bS r s) * K p q r s + bP p r * bP q s * bS p q * bS r s * K p q r s - bP p s * bP q r * bS p q * bS r s * K p q r s -/ ring
    --> ⊢ ∑ r ∈ range bM, ∑ s ∈ range bM, (T p q r s + F r s - F s r) = ∑ r ∈ range bM, ∑ s ∈ range bM, T p q r s
    · simp only [sum_add_distrib, sum_sub_distrib]; rw [sum_comm (f := F)]; /-> ⊢ ∑ x ∈ range bM, ∑ x_1 ∈ range bM, T p q x x_1 + ∑ y ∈ range bM, ∑ x ∈ range bM, F x y - ∑ x ∈ range bM, ∑ x_1 ∈ range bM, F x_1 x = … -/ ring
end Upp
end
end

-- Module Dat
def Dat.Facts : Prop :=
  (∀ «g» : ℕ, «g» < (2 : ℕ) → (∀ «a» : ℕ, «a» < (57 : ℕ) → (∀ «l» : ℕ, «l» < (4 : ℕ) → ((((1 : ℝ) / (2 : ℝ)) ≤ (Numerics.«tb» «g» (0 : ℕ) «a» (0 : ℕ))) ∧ ((∀ «i» : ℕ, «i» < (39999 : ℕ) → ((0 : ℝ) < (Numerics.«stp» «g» «a» «l» («i» + (1 : ℕ)) (6 : ℕ) (Numerics.«QQ» «g» «a» … (the rest restates the numerics in Lean)
section
noncomputable section
open QM Finset Numerics
theorem step_ok (a b c d e f k v x y u m w z t : ℝ) (h : 0 < step 6 a b c d e f k v x y) :
    0 < k ∧ step 0 a b c d e f k v x y*w^2+2*step 1 a b c d e f k v x y*w*z+2*step 2 a b c d e f k v x y*w*t+step 3 a b c d e f k v x y*z^2+2*step 4 a b c d e f k v x y*z*t+step 5 a b c d e f k v x y*t^2 ≤
    a*u^2+2*b*u*(x*m+z)+2*c*u*(y*m+t)+d*(x*m+z)^2+2*e*(x*m+z)*(y*m+t)+f*(y*m+t)^2+k*((m-u)^2+(w-m)^2)+v*m^2 := by
  revert h; unfold step; extract_lets p s t' D E F B C q
  --> p s t' D E F B C q : ℝ  ⊢ (long)
  norm_num only [if_true, if_false, lt_min_iff]
  --> ⊢ 0 < k ∧ 0 < p ∧ 0 < q → 0 < k ∧ (k - k * k / q) * w ^ 2 + 2 * (k * B / q) * w * z + 2 * (k * C / q) * w * t + (D - B * B / q) * z ^ 2 + 2 * (E - B * C / q) * z * t + (F - C * C / q) * t ^ 2 ≤ …
  rintro ⟨hk, hp, hq⟩
  --> hk : 0 < k;  hp : 0 < p;  hq : 0 < q
  refine ⟨hk, ?_⟩
  --> ⊢ (k - k * k / q) * w ^ 2 + 2 * (k * B / q) * w * z + 2 * (k * C / q) * w * t + (D - B * B / q) * z ^ 2 + 2 * (E - B * C / q) * z * t + (F - C * C / q) * t ^ 2 ≤ a * u ^ 2 + 2 * b * u * (x * m + z) + 2 * c * u * (y * m + t) + d * (x * m + z) ^ 2 + 2 * e * (x * m + z) * (y * m + t) + f * (y * m + t) ^ 2 + k * ((m - u) ^ 2 + (w - m) ^ 2) + v * m ^ 2
  have h1 : 0 ≤ (q*m-k*w+B*z+C*t)^2/q := by positivity
  have h2 : 0 ≤ (p*u-k*m+b*(x*m+z)+c*(y*m+t))^2/p := by positivity
  trans q*m^2-2*k*m*w+k*w^2+2*B*m*z+2*C*m*t+D*z^2+2*E*z*t+F*t^2
  --> ⊢ … ≤ q * m ^ 2 - 2 * k * m * w + k * w ^ 2 + 2 * B * m * z + 2 * C * m * t + D * z ^ 2 + 2 * E * z * t + F * t ^ 2
  · clear_value q B C D E F
    refine sub_nonneg.1 (h1.trans_eq ?_); field_simp; /-> ⊢ (q * m - k * w + B * z + C * t) ^ 2 = q * (m * (q * m - k * w * 2) + k * w ^ 2 + m * B * z * 2 + m * C * t * 2 + z ^ 2 * D + z * t * 2 * E + t ^ 2 * F) - (k * w * (w * (q - k) + B * z * 2 + C * t * 2) + z ^ 2 * (q * D - B ^ 2) + z * t * 2 * (q * E - B * C) + t ^ 2 * (q * F - C ^ 2)) -/ ring
  --> ⊢ q * m ^ 2 - 2 * k * m * w + k * w ^ 2 + 2 * B * m * z + 2 * C * m * t + D * z ^ 2 + 2 * E * z * t + F * t ^ 2 ≤ …
  · refine sub_nonneg.1 (h2.trans_eq ?_)
    --> ⊢ (p * u - k * m + b * (x * m + z) + c * (y * m + t)) ^ 2 / p = … - (q * m ^ 2 - 2 * k * m * w + k * w ^ 2 + 2 * B * m * z + 2 * C * m * t + D * z ^ 2 + 2 * E * z * t + F * t ^ 2)
    have : a = p-k := by simp [p]
    simp only [q, B, C, D, E, F, s, t']; clear_value p; subst this; field_simp; ring
def Inn (x s : ℕ) (p : ℝ) := (x:ℝ) ≤ p ∧ p ≤ x+s
theorem gap_le (c) {x s p} (h : Inn x s p) : (gap c x s : ℝ) ≤ (p-c)^2 := by
  have k (a b : ℕ) (h : (a:ℝ)-b ≤ |p-c|) : ((a-b:ℕ):ℝ) ≤ |p-c| := by
    rcases le_total a b with l | l
    --> l : a ≤ b
    · simp [Nat.sub_eq_zero_of_le l]
    --> l : b ≤ a
    · rwa [Nat.cast_sub l]
  simp only [gap, ← sq, Nat.cast_pow, Nat.cast_max]; rw [← sq_abs (p-c)]
  --> ⊢ max ↑(x - c) ↑(c - (x + s)) ^ 2 ≤ |p - ↑c| ^ 2
  exact pow_le_pow_left₀ (by positivity) (max_le (k _ _ (by linarith [h.1, le_abs_self (p-c)])) (k _ _ (by push_cast; linarith [h.2, neg_le_abs (p-c)]))) 2
theorem Inn.half {x n p} (h : Inn x (2^(n+1)) p) : ∃ i ∈ range 2, Inn (x+i*2^n) (2^n) p := by
  unfold Inn at *; push_cast at *; rw [pow_succ] at h
  --> h : ↑x ≤ p ∧ p ≤ ↑x + 2 ^ n * 2  ⊢ ∃ i ∈ range 2, ↑x + ↑i * 2 ^ n ≤ p ∧ p ≤ ↑x + ↑i * 2 ^ n + 2 ^ n
  rcases le_total p (x+2^n) with l | l
  --> l : p ≤ ↑x + 2 ^ n
  · exact ⟨0, by simp, by simpa using h.1, by simpa using l⟩
  --> l : ↑x + 2 ^ n ≤ p
  · exact ⟨1, by simp, by simpa using l, by push_cast; /-> ⊢ p ≤ ↑x + 1 * 2 ^ n + 2 ^ n -/ linarith⟩
theorem box_ok (g t) (p q r : ℝ) (J : ℕ → ℕ) (an : ∀ a ∈ range 57, Antitone fun j => TB g t a (min 18200 j))
    (hJ : ∀ a, (p-XN g a 0)^2+(q-XN g a 1)^2+(r-XN g a 2)^2 < (J a+1)*195313) (n : ℕ) :
    ∀ x y z, Inn x (2^n) p → Inn y (2^n) q → Inn z (2^n) r → Numerics.box g t n x y z = 0 → ∑ a ∈ range 57, TB g t a (min 18200 (J a)) ≤ cap g t := by
  induction n using Nat.strong_induction_on with | _ n ih =>
  --> ih : ∀ m < n, ∀ (x y z : ℕ), Inn x (2 ^ m) p → Inn y (2 ^ m) q → Inn z (2 ^ m) r → Numerics.box g t m x y z = 0 → ∑ a ∈ range 57, TB g t a (min 18200 (J a)) ≤ cap g t
  intro x y z hx hy hz h
  --> x y z : ℕ;  hx : Inn x (2 ^ n) p;  hy : Inn y (2 ^ n) q;  hz : Inn z (2 ^ n) r
  --> h : Numerics.box g t n x y z = 0
  rw [Numerics.box] at h
  --> h : (if ∑ a ∈ range 57, TB g t a (min 18200 ((gap (XN g a 0) x (2 ^ n) + gap (XN g a 1) y (2 ^ n) + gap (XN g a 2) z (2 ^ n)) / 195313)) ≤ cap g t then 0 else if n = 0 then 1 else ∑ i ∈ range 2, ∑ j ∈ range 2, ∑ k ∈ range 2, Numerics.box g t (n - 1) (x + i * 2 ^ (n - 1)) (y + j * 2 ^ (n - 1)) (z + k * 2 ^ (n - 1))) = 0
  have S {P Q : Prop} [Decidable P] [Decidable Q] {k : ℕ} (h : (if P then 0 else if Q then 1 else k) = 0) : P ∨ ¬Q ∧ k = 0 := by split_ifs at h <;> simp_all
  obtain c | ⟨d, h⟩ := S h
  --> c : ∑ a ∈ range 57, TB g t a (min 18200 ((gap (XN g a 0) x (2 ^ n) + gap (XN g a 1) y (2 ^ n) + gap (XN g a 2) z (2 ^ n)) / 195313)) ≤ cap g t
  · refine le_trans (sum_le_sum fun a ha => an a ha ?_) c
    --> a : ℕ;  ha : a ∈ range 57
    --> ⊢ (gap (XN g a 0) x (2 ^ n) + gap (XN g a 1) y (2 ^ n) + gap (XN g a 2) z (2 ^ n)) / 195313 ≤ J a
    have := (add_le_add (add_le_add (gap_le _ hx) (gap_le _ hy)) (gap_le _ hz)).trans_lt (hJ a)
    --> this : ↑(gap (XN g a 0) x (2 ^ n)) + ↑(gap (XN g a 1) y (2 ^ n)) + ↑(gap (XN g a 2) z (2 ^ n)) < (↑(J a) + 1) * 195313
    exact Nat.le_of_lt_add_one ((Nat.div_lt_iff_lt_mul (by norm_num)).2 ((Nat.cast_lt (α := ℝ)).1 (by push_cast; /-> ⊢ ↑(gap (XN g a 0) x (2 ^ n)) + ↑(gap (XN g a 1) y (2 ^ n)) + ↑(gap (XN g a 2) z (2 ^ n)) < (↑(J a) + 1) * 195313 -/ exact this)))
  --> d : ¬n = 0
  --> h : ∑ i ∈ range 2, ∑ j ∈ range 2, ∑ k ∈ range 2, Numerics.box g t (n - 1) (x + i * 2 ^ (n - 1)) (y + j * 2 ^ (n - 1)) (z + k * 2 ^ (n - 1)) = 0
  · obtain ⟨m, rfl⟩ := Nat.exists_eq_succ_of_ne_zero d
    --> m : ℕ
    --> ih : ∀ m_1 < m.succ, ∀ (x y z : ℕ), Inn x (2 ^ m_1) p → Inn y (2 ^ m_1) q → Inn z (2 ^ m_1) r → Numerics.box g t m_1 x y z = 0 → …
    --> hx : Inn x (2 ^ m.succ) p;  hy : Inn y (2 ^ m.succ) q;  hz : Inn z (2 ^ m.succ) r
    --> h✝ : (if ∑ a ∈ range 57, TB g t a (min 18200 ((gap (XN g a 0) x (2 ^ m.succ) + gap (XN g a 1) y (2 ^ m.succ) + gap (XN g a 2) z (2 ^ m.succ)) / 195313)) ≤ cap g t then 0 else if m.succ = 0 then 1 else ∑ i ∈ range 2, ∑ j ∈ range 2, ∑ k ∈ range 2, Numerics.box g t (m.succ - 1) (x + i * 2 ^ (m.succ - 1)) (y + j * 2 ^ (m.succ - 1)) (z + k * 2 ^ (m.succ - 1))) = 0
    --> d : ¬m.succ = 0
    --> h : ∑ i ∈ range 2, ∑ j ∈ range 2, ∑ k ∈ range 2, Numerics.box g t (m.succ - 1) (x + i * 2 ^ (m.succ - 1)) (y + j * 2 ^ (m.succ - 1)) (z + k * 2 ^ (m.succ - 1)) = 0
    obtain ⟨i, hi, a⟩ := hx.half; obtain ⟨j, hj, b⟩ := hy.half; obtain ⟨k, hk, c⟩ := hz.half
    --> i : ℕ;  hi : i ∈ range 2;  a : Inn (x + i * 2 ^ m) (2 ^ m) p;  j : ℕ;  hj : j ∈ range 2
    --> b : Inn (y + j * 2 ^ m) (2 ^ m) q;  k : ℕ;  hk : k ∈ range 2;  c : Inn (z + k * 2 ^ m) (2 ^ m) r
    simp only [sum_eq_zero_iff] at h
    --> h : ∀ i ∈ range 2, ∀ i_1 ∈ range 2, ∀ i_2 ∈ range 2, Numerics.box g t (m.succ - 1) (x + i * 2 ^ (m.succ - 1)) (y + i_1 * 2 ^ (m.succ - 1)) (z + i_2 * 2 ^ (m.succ - 1)) = 0
    exact ih m (by omega) _ _ _ a b c (h i hi j hj k hk)
theorem XN_le (g a k) : XN g a k ≤ 2^20 := by
  have i (p : Prop) [Decidable p] (a b : ℕ) (h : a ≤ 2^20) (k : b ≤ 2^20) : ite p a b ≤ 2^20 := by split_ifs <;> assumption
  unfold XN X0; repeat' with_reducible apply i
  --> ⊢ 0 ≤ 2 ^ 20
  all_goals norm_num
theorem clampp (p : ℝ) : ∃ q, Inn 0 (2^20) q ∧ ∀ c : ℕ, c ≤ 2^20 → (q-c)^2 ≤ (p-c)^2 := by
  generalize 2^20 = N
  --> N : ℕ  ⊢ ∃ q, Inn 0 N q ∧ ∀ c ≤ N, (q - ↑c) ^ 2 ≤ (p - ↑c) ^ 2
  rcases le_total p 0 with h | h
  --> h : p ≤ 0
  · exact ⟨0, by simp [Inn], fun c _ => by nlinarith [c.cast_nonneg (α := ℝ)]⟩
  --> h : 0 ≤ p
  rcases le_total p N with k | k
  --> k : p ≤ ↑N
  · exact ⟨p, by simp [Inn, h, k], fun _ _ => le_rfl⟩
  --> k : ↑N ≤ p
  · exact ⟨N, by simp [Inn], fun c l => by nlinarith [(Nat.cast_le (α := ℝ)).2 l]⟩
theorem part (h : Dat.Facts) {g t} (hg : g < 2) (ht : t < 2) (x : Space) (I : ℕ → ℕ) (hI : ∀ a, ‖x-RR g a‖ < rr (I a+1)) :
    ∑ a ∈ range 57, tb g t a (I a) ≤ cap g t/1048576 := by
  obtain ⟨-, an, b, -⟩ := h
  --> an : ∀ g < 2, ∀ t < 2, ∀ a < 57, ∀ j < 18200, TB g t a (j + 1) ≤ TB g t a j
  --> b : ∀ i < 8, 4 ≤ i ∨ Numerics.box (i / 2) (i % 2) 20 0 0 0 = 0
  replace b := (b (2*g+t) (by omega)).resolve_left (by omega)
  --> b : Numerics.box ((2 * g + t) / 2) ((2 * g + t) % 2) 20 0 0 0 = 0
  rw [show (2*g+t)/2 = g by omega, show (2*g+t)%2 = t by omega] at b
  --> b : Numerics.box g t 20 0 0 0 = 0
  choose p hp hq using fun k => clampp ((x k+30)*10000)
  --> p : Fin 3 → ℝ;  hp : ∀ (k : Fin 3), Inn 0 (2 ^ 20) (p k)
  --> hq : ∀ (k : Fin 3), ∀ c ≤ 2 ^ 20, (p k - ↑c) ^ 2 ≤ ((x.ofLp k + 30) * 10000 - ↑c) ^ 2
  have := box_ok g t (p 0) (p 1) (p 2) (fun a => (I a+1)^4/140737488355328) ?_ ?_ 20 0 0 0 (hp 0) (hp 1) (hp 2) b
  --> this : ∑ a ∈ range 57, TB g t a (min 18200 ((I a + 1) ^ 4 / 140737488355328)) ≤ cap g t
  · simp only [tb, ← sum_div, Nat.cast_ofNat, ← Nat.cast_sum]; /-> ⊢ ↑(∑ x ∈ range 57, TB g t x (min 18200 ((I x + 1) ^ 4 / 140737488355328))) / 1048576 ≤ ↑(cap g t) / 1048576 -/ exact div_le_div_of_nonneg_right (Nat.cast_le.2 this) (by norm_num)
  --> ⊢ ∀ a ∈ range 57, Antitone fun j => TB g t a (min 18200 j)
  · refine fun a ha => antitone_nat_of_succ_le fun j => ?_
    --> a : ℕ;  ha : a ∈ range 57;  j : ℕ  ⊢ TB g t a (min 18200 (j + 1)) ≤ TB g t a (min 18200 j)
    by_cases l : j < 18200
    --> l : j < 18200
    · rw [min_eq_right l, min_eq_right l.le]; /-> ⊢ TB g t a (j + 1) ≤ TB g t a j -/ exact an g hg t ht a (mem_range.1 ha) j l
    --> l : ¬j < 18200
    · rw [min_eq_left (by omega), min_eq_left (by omega)]
  --> ⊢ ∀ (a : ℕ), (p 0 - ↑(XN g a 0)) ^ 2 + (p 1 - ↑(XN g a 1)) ^ 2 + (p 2 - ↑(XN g a 2)) ^ 2 < (↑((I a + 1) ^ 4 / 140737488355328) + 1) * 195313
  · intro a
    --> a : ℕ
    have k := pow_le_pow_left₀ (norm_nonneg _) (hI a).le 2
    --> k : ‖x - RR g a‖ ^ 2 ≤ rr (I a + 1) ^ 2
    generalize I a+1 = i at *
    --> i : ℕ;  k : ‖x - RR g a‖ ^ 2 ≤ rr i ^ 2  ⊢ … < (↑(i ^ 4 / 140737488355328) + 1) * 195313
    have l : i^4 < (i^4/140737488355328+1)*140737488355328 := by omega
    generalize i^4/140737488355328 = j at *
    --> j : ℕ;  l : i ^ 4 < (j + 1) * 140737488355328
    --> ⊢ (p 0 - ↑(XN g a 0)) ^ 2 + (p 1 - ↑(XN g a 1)) ^ 2 + (p 2 - ↑(XN g a 2)) ^ 2 < (↑j + 1) * 195313
    rify at l
    --> l : ↑i ^ 4 < (↑j + 1) * 140737488355328
    rw [nsq] at k; simp [RR, XX, rr] at k
    --> k : (x.ofLp 0 - (↑(XN g a 0) / 10000 - 30)) ^ 2 + (x.ofLp 1 - (↑(XN g a 1) / 10000 - 30)) ^ 2 + (x.ofLp 2 - (↑(XN g a 2) / 10000 - 30)) ^ 2 ≤ (↑i ^ 2 / 268435456) ^ 2
    linarith [hq 0 _ (XN_le g a 0), hq 1 _ (XN_le g a 1), hq 2 _ (XN_le g a 2), j.cast_nonneg (α := ℝ)]
end
end

-- Module Rad
section
noncomputable section
open QM Finset Numerics
theorem ftc_le {a b : ℝ} {F f g : ℝ → ℝ} (hab : a ≤ b) (d : ∀ x, HasDerivAt F (f x) x) (cg : Continuous g) (h : ∀ x ∈ Set.Ioo a b, f x ≤ g x) : F b-F a ≤ ∫ x in a..b, g x :=
  intervalIntegral.sub_le_integral_of_hasDeriv_right_of_le hab (fun x _ => (d x).continuousAt.continuousWithinAt) (fun x _ => (d x).hasDerivWithinAt) cg.integrableOn_Icc h
theorem cell {u v : ℝ → ℝ} (d : ∀ x, HasDerivAt u (v x) x) (cv : Continuous v) {a b : ℝ} (hab : a < b) (p c : ℝ) :
    ∃ m, ∫ x in a..b, u x = (b-a)*m ∧ (0 < spring p c (b-a) → spring p c (b-a)*((m-u a)^2+(u b-m)^2)+c*(b-a)*m^2 ≤ ∫ x in a..b, p*v x^2+c*u x^2) := by
  have cu : Continuous u := continuous_iff_continuousAt.2 fun x => (d x).continuousAt
  obtain ⟨h, rfl⟩ : ∃ h, b = a+h := ⟨b-a, by ring⟩
  --> ⊢ ∃ m, ∫ (x : ℝ) in a..a + h, u x = (a + h - a) * m ∧ (0 < spring p c (a + h - a) → spring p c (a + h - a) * ((m - u a) ^ 2 + (u (a + h) - m) ^ 2) + c * (a + h - a) * m ^ 2 ≤ ∫ (x : ℝ) in a..a + h, p * v x ^ 2 + c * u x ^ 2)
  have h0 : 0 < h := by linarith
  obtain ⟨m, hm⟩ : ∃ m, ∫ x in a..a+h, u x = h*m := ⟨(∫ x in a..a+h, u x)/h, by field_simp⟩
  simp only [add_sub_cancel_left]
  --> ⊢ ∃ m, ∫ (x : ℝ) in a..a + h, u x = h * m ∧ (0 < spring p c h → spring p c h * … + c * h * m ^ 2 ≤ …)
  refine ⟨m, hm, fun hk => ?_⟩
  --> hk : 0 < spring p c h
  --> ⊢ spring p c h * ((m - u a) ^ 2 + (u (a + h) - m) ^ 2) + c * h * m ^ 2 ≤ ∫ (x : ℝ) in a..a + h, p * v x ^ 2 + c * u x ^ 2
  set K := ∫ x in a..a+h, v x^2
  set U := ∫ x in a..a+h, u x^2
  have I (A B C D : ℝ) : ∫ x in a..a+h, A*v x^2+B*u x^2+C*u x+D = A*K+B*U+C*(h*m)+h*D := by
    simp (disch := exact Continuous.intervalIntegrable (by fun_prop) _ _) only [intervalIntegral.integral_add, intervalIntegral.integral_const_mul, hm, intervalIntegral.integral_const, add_sub_cancel_left, smul_eq_mul, K, U]
  have k1 : 2*((m-u a)^2+(u (a+h)-m)^2)/h ≤ K := by
    have gen (s t : ℝ) := ftc_le (g := fun x => 1*v x^2+0*u x^2+2*t*u x+0) hab.le (fun x =>
      have y := (hasDerivAt_id' x).sub_const a
      (((((y.const_mul t).const_add s).fun_mul (d x)).const_mul 2).fun_sub (((y.const_mul (s^2)).fun_add ((y.fun_pow 2).const_mul (s*t))).fun_add ((y.fun_pow 3).const_mul (t^2/3))))) (by fun_prop)
      (fun x _ => by norm_num; /-> s t x : ℝ;  x✝ : x ∈ Set.Ioo a (a + h)  ⊢ 2 * (t * u x + (s + t * (x - a)) * v x) ≤ v x ^ 2 + 2 * t * u x + (s ^ 2 + s * t * (2 * (x - a)) + t ^ 2 / 3 * (3 * (x - a) ^ 2)) -/ nlinarith [sq_nonneg (v x-s-t*(x-a))])
    --> gen : ∀ (s t : ℝ), 2 * ((s + t * (a + h - a)) * u (a + h)) - (s ^ 2 * (a + h - a) + s * t * (a + h - a) ^ 2 + t ^ 2 / 3 * (a + h - a) ^ 3) - (2 * ((s + t * (a - a)) * u a) - (s ^ 2 * (a - a) + s * t * (a - a) ^ 2 + t ^ 2 / 3 * (a - a) ^ 3)) ≤ ∫ (x : ℝ) in a..a + h, 1 * v x ^ 2 + 0 * u x ^ 2 + 2 * t * u x + 0
    obtain ⟨α, e⟩ : ∃ α, u a = m-h^2*α := ⟨(m-u a)/h^2, by field_simp; /-> ⊢ u a = m - (m - u a) -/ ring⟩
    obtain ⟨β, f⟩ : ∃ β, u (a+h) = m+h^2*β := ⟨(u (a+h)-m)/h^2, by field_simp; /-> ⊢ u (a + h) = m + (u (a + h) - m) -/ ring⟩
    have := gen (h*(4*α-2*β)) (6*(β-α))
    simp only [I, e, f, add_sub_cancel_left] at this
    rw [show 2*((m-u a)^2+(u (a+h)-m)^2)/h = 2*h^3*(α^2+β^2) by rw [e, f]; field_simp; /-> ⊢ (m - (m - h ^ 2 * α)) ^ 2 + (m + h ^ 2 * β - m) ^ 2 = h ^ 4 * (α ^ 2 + β ^ 2) -/ ring]
    --> ⊢ 2 * h ^ 3 * (α ^ 2 + β ^ 2) ≤ K
    linarith [show 0 ≤ h^3*(α-β)^2 by positivity]
  have J (t : ℝ) : ∫ x in a..a+h, (u x-t)^2 = U-2*t*h*m+h*t^2 := by
    refine Eq.trans ?_ ((I 0 1 (-2*t) (t^2)).trans (by ring)); congr 1; ext x; /-> x : ℝ  ⊢ (u x - t) ^ 2 = 0 * v x ^ 2 + 1 * u x ^ 2 + -2 * t * u x + t ^ 2 -/ ring
  have k2 : h*m^2 ≤ U := by
    have : 0 ≤ ∫ x in a..a+h, (u x-m)^2 := intervalIntegral.integral_nonneg hab.le fun _ _ => sq_nonneg _
    linarith [J m]
  have k3 : U ≤ h*m^2+h^2*K := by
    have : ∫ x in a..a+h, (u x-u a)^2 ≤ ∫ x in a..a+h, h*K := by
      refine intervalIntegral.integral_mono_on hab.le (Continuous.intervalIntegrable (by fun_prop) _ _) (by simp) fun x hx => ?_
      --> x : ℝ;  hx : x ∈ Set.Icc a (a + h)  ⊢ (u x - u a) ^ 2 ≤ h * K
      obtain ⟨t, e⟩ : ∃ t, u x = u a+h*t := ⟨(u x-u a)/h, by field_simp; /-> ⊢ u x = u a + (u x - u a) -/ ring⟩
      have l := ftc_le (g := fun x => v x^2) hx.1 (fun x => ((d x).const_mul (2*t)).fun_sub ((hasDerivAt_id' x).const_mul (t^2))) (by fun_prop) (fun x _ => by nlinarith [sq_nonneg (v x-t)])
      --> l : 2 * t * u x - t ^ 2 * x - (2 * t * u a - t ^ 2 * a) ≤ ∫ (x : ℝ) in a..x, v x ^ 2
      have l2 : ∫ y in a..x, v y^2 ≤ K := intervalIntegral.integral_mono_interval le_rfl hx.1 hx.2 (.of_forall fun _ => sq_nonneg _) (Continuous.intervalIntegrable (by fun_prop) _ _)
      simp only [e] at l ⊢
      --> l : 2 * t * (u a + h * t) - t ^ 2 * x - (2 * t * u a - t ^ 2 * a) ≤ ∫ (x : ℝ) in a..x, v x ^ 2
      --> ⊢ (u a + h * t - u a) ^ 2 ≤ h * K
      have : h*t^2 ≤ K := by linarith [mul_le_mul_of_nonneg_left hx.2 (sq_nonneg t)]
      linarith [mul_le_mul_of_nonneg_left this h0.le]
    rw [J, intervalIntegral.integral_const, smul_eq_mul] at this
    --> this : U - 2 * u a * h * m + h * u a ^ 2 ≤ (a + h - a) * (h * K)
    linarith [show 0 ≤ h*(m-u a)^2 by positivity]
  have e := I p c 0 0
  --> e : ∫ (x : ℝ) in a..a + h, p * v x ^ 2 + c * u x ^ 2 + 0 * u x + 0 = p * K + c * U + 0 * (h * m) + h * 0
  simp only [zero_mul, mul_zero, add_zero] at e
  --> e : ∫ (x : ℝ) in a..a + h, p * v x ^ 2 + c * u x ^ 2 = p * K + c * U
  simp only [spring, Nat.cast_ofNat, Nat.cast_zero] at hk ⊢
  --> hk : 0 < 2 * (p + min c 0 * h ^ 2) / h  ⊢ 2 * (p + min c 0 * h ^ 2) / h * … + c * h * m ^ 2 ≤ …
  have hp : 0 ≤ p+min c 0*h^2 := by linarith [(div_pos_iff_of_pos_right h0).1 hk]
  have := mul_le_mul_of_nonneg_left k1 hp
  --> this : (p + min c 0 * h ^ 2) * (2 * ((m - u a) ^ 2 + (u (a + h) - m) ^ 2) / h) ≤ (p + min c 0 * h ^ 2) * K
  rw [e]; simp only [div_eq_mul_inv] at this ⊢
  --> this : (p + min c 0 * h ^ 2) * (2 * ((m - u a) ^ 2 + (u (a + h) - m) ^ 2) * h⁻¹) ≤ (p + min c 0 * h ^ 2) * K
  --> ⊢ 2 * (p + min c 0 * h ^ 2) * h⁻¹ * ((m - u a) ^ 2 + (u (a + h) - m) ^ 2) + c * h * m ^ 2 ≤ p * K + c * U
  rcases le_total c 0 with l | l
  --> l : c ≤ 0
  · rw [min_eq_left l] at this ⊢; /-> this : (p + c * h ^ 2) * (2 * ((m - u a) ^ 2 + (u (a + h) - m) ^ 2) * h⁻¹) ≤ (p + c * h ^ 2) * K  ⊢ 2 * (p + c * h ^ 2) * h⁻¹ * ((m - u a) ^ 2 + (u (a + h) - m) ^ 2) + c * h * m ^ 2 ≤ p * K + c * U -/ linarith [mul_le_mul_of_nonpos_left k3 l]
  --> l : 0 ≤ c
  · rw [min_eq_right l] at this ⊢; /-> this : (p + 0 * h ^ 2) * (2 * ((m - u a) ^ 2 + (u (a + h) - m) ^ 2) * h⁻¹) ≤ (p + 0 * h ^ 2) * K  ⊢ 2 * (p + 0 * h ^ 2) * h⁻¹ * ((m - u a) ^ 2 + (u (a + h) - m) ^ 2) + c * h * m ^ 2 ≤ p * K + c * U -/ linarith [mul_le_mul_of_nonneg_left k2 l]
def ix (r : ℝ) : ℕ := ⌊√(r*268435456)⌋₊
theorem rr_nn (i) : 0 ≤ rr i := by unfold rr; /-> ⊢ 0 ≤ ↑i ^ 2 / 268435456 -/ positivity
theorem rr0 : rr 0 = 0 := by simp [rr]
theorem rr_mono : StrictMono rr := fun i j h => by unfold rr; /-> ⊢ ↑i ^ 2 / 268435456 < ↑j ^ 2 / 268435456 -/ gcongr
theorem rr_pos {i} (h : i ≠ 0) : 0 < rr i := rr0 ▸ rr_mono (by omega)
theorem le_ix {r i} (h : 0 ≤ r) : i ≤ ix r ↔ rr i ≤ r := by
  rw [ix, Nat.le_floor_iff (by positivity), Real.le_sqrt (by positivity) (by positivity), rr, div_le_iff₀ (by positivity)]; try norm_num
theorem ix_lo {r} (h : 0 ≤ r) : rr (ix r) ≤ r := (le_ix h).1 le_rfl
theorem ix_hi {r} (h : 0 ≤ r) : r < rr (ix r+1) := by rw [← not_le, ← le_ix h]; /-> ⊢ ¬ix r + 1 ≤ ix r -/ omega
theorem ix_eq {r i} (h : r ∈ Set.Ioo (rr i) (rr (i+1))) : 0 < r ∧ ix r = i := by
  have p := (rr_nn i).trans_lt h.1
  --> p : 0 < r
  have := (le_ix p.le).2 h.1.le; have := mt (le_ix p.le).1 h.2.not_ge
  --> this✝ : i ≤ ix r;  this : ¬i + 1 ≤ ix r
  exact ⟨p, by omega⟩
def st (F : ℕ → ℝ) (r : ℝ) := if ix r < 40000 then F (ix r) else 0
@[fun_prop] theorem st_meas (F) : Measurable (st F) :=
  (measurable_of_countable fun i => if i < 40000 then F i else 0).comp (Measurable.nat_floor (by fun_prop))
theorem st_bd (F) : ∃ C, ∀ r, |st F r| ≤ C := by
  unfold st; generalize 40000 = n
  --> n : ℕ  ⊢ ∃ C, ∀ (r : ℝ), |if ix r < n then F (ix r) else 0| ≤ C
  refine ⟨∑ i ∈ range n, |F i|, fun r => ?_⟩
  --> r : ℝ  ⊢ |if ix r < n then F (ix r) else 0| ≤ ∑ i ∈ range n, |F i|
  split_ifs with h
  --> h : ix r < n  ⊢ |F (ix r)| ≤ ∑ i ∈ range n, |F i|
  · exact single_le_sum (f := fun i => |F i|) (fun _ _ => abs_nonneg _) (mem_range.2 h)
  --> h : ¬ix r < n  ⊢ |0| ≤ ∑ i ∈ range n, |F i|
  · rw [abs_zero]; /-> ⊢ 0 ≤ ∑ i ∈ range n, |F i| -/ positivity
theorem st_li (F) {G : ℝ → ℝ} (h : Continuous G) : LocallyIntegrable fun r => st F r*G r := by
  obtain ⟨C, c⟩ := st_bd F
  --> C : ℝ;  c : ∀ (r : ℝ), |st F r| ≤ C
  refine (show Continuous fun r => C*G r by fun_prop).locallyIntegrable.mono (Measurable.aestronglyMeasurable (by fun_prop)) (.of_forall fun r => ?_)
  --> r : ℝ  ⊢ ‖st F r * G r‖ ≤ ‖C * G r‖
  simp only [norm_mul]; gcongr; /-> ⊢ ‖st F r‖ ≤ ‖C‖ -/ exact (c r).trans (le_abs_self _)
theorem pieces (n : ℕ) (f : ℝ → ℝ) (G : ℕ → ℝ → ℝ) (c : ∀ i, IntervalIntegrable (G i) volume (rr i) (rr (i+1)))
    (h : ∀ r, 0 < r → f r = if ix r < n+1 then G (ix r) r else 0) :
    ∫ r in Set.Ioi 0, f r = (∑ i ∈ range n, ∫ r in rr (i+1)..rr (i+1+1), G (i+1) r) + ∫ r in rr 0..rr 1, G 0 r := by
  have l (i) := (rr_mono (Nat.lt_add_one i)).le
  --> l : ∀ (i : ℕ), rr i ≤ rr (i + 1)
  have e (i) (hi : i < n+1) : Set.EqOn f (G i) (Set.Ioo (rr i) (rr (i+1))) := fun r hr => by
    --> i : ℕ;  hi : i < n + 1;  r : ℝ;  hr : r ∈ Set.Ioo (rr i) (rr (i + 1))  ⊢ f r = G i r
    rw [h r (ix_eq hr).1, (ix_eq hr).2, if_pos hi]
  rw [← sum_range_succ' (fun i => ∫ r in rr i..rr (i+1), G i r)]
  --> ⊢ ∫ (r : ℝ) in Set.Ioi 0, f r = ∑ k ∈ range (n + 1), ∫ (r : ℝ) in rr k..rr (k + 1), G k r
  trans ∫ r in rr 0..rr (n+1), f r
  --> ⊢ ∫ (r : ℝ) in Set.Ioi 0, f r = ∫ (r : ℝ) in rr 0..rr (n + 1), f r
  · rw [rr0, intervalIntegral.integral_of_le (rr_nn _)]
    --> ⊢ ∫ (r : ℝ) in Set.Ioi 0, f r = ∫ (x : ℝ) in Set.Ioc 0 (rr (n + 1)), f x ∂volume
    refine setIntegral_eq_of_subset_of_forall_diff_eq_zero measurableSet_Ioi Set.Ioc_subset_Ioi_self fun r hr => ?_
    --> r : ℝ;  hr : r ∈ Set.Ioi 0 \ Set.Ioc 0 (rr (n + 1))  ⊢ f r = 0
    rw [h r hr.1, if_neg]; rw [not_lt, le_ix (le_of_lt hr.1)]; /-> ⊢ rr (n + 1) ≤ r -/ exact le_of_not_ge fun k => hr.2 ⟨hr.1, k⟩
  --> ⊢ ∫ (r : ℝ) in rr 0..rr (n + 1), f r = ∑ k ∈ range (n + 1), ∫ (r : ℝ) in rr k..rr (k + 1), G k r
  rw [← intervalIntegral.sum_integral_adjacent_intervals]
  --> ⊢ ∑ k ∈ range (n + 1), ∫ (x : ℝ) in rr k..rr (k + 1), f x = …
  · refine sum_congr rfl fun i hi => ?_
    --> i : ℕ;  hi : i ∈ range (n + 1)
    --> ⊢ ∫ (x : ℝ) in rr i..rr (i + 1), f x = ∫ (r : ℝ) in rr i..rr (i + 1), G i r
    simp only [intervalIntegral.integral_of_le (l i), integral_Ioc_eq_integral_Ioo]
    --> ⊢ ∫ (x : ℝ) in Set.Ioo (rr i) (rr (i + 1)), f x ∂volume = ∫ (r : ℝ) in Set.Ioo (rr i) (rr (i + 1)), G i r ∂volume
    exact setIntegral_congr_fun measurableSet_Ioo (e i (mem_range.1 hi))
  --> ⊢ ∀ k < n + 1, IntervalIntegrable f volume (rr k) (rr (k + 1))
  · intro i hi; have := c i
    --> i : ℕ;  hi : i < n + 1;  this : IntervalIntegrable (G i) volume (rr i) (rr (i + 1))
    --> ⊢ IntervalIntegrable f volume (rr i) (rr (i + 1))
    rw [intervalIntegrable_iff_integrableOn_Ioo_of_le (l i)] at this ⊢
    --> this : IntegrableOn (G i) (Set.Ioo (rr i) (rr (i + 1))) volume
    --> ⊢ IntegrableOn f (Set.Ioo (rr i) (rr (i + 1))) volume
    exact this.congr_fun (e i hi).symm measurableSet_Ioo
def nz (F : ℕ → ℝ) (i : ℕ) := if i = 0 then 0 else F i
def rf (F : ℕ → ℝ) (r : ℝ) := st (nz F) r/r^2
def zc (i : ℕ) : ℝ := if i = 0 then -100 else 0
def rv (g a : ℕ) (r : ℝ) := rf (PP g a) r+st zc r*(1/r)
theorem rf_int (F) {u : ℝ → ℝ} (cu : Continuous u) : ∫ r in Set.Ioi 0, r^2*(rf F r*u r) = ∑ i ∈ range 39999, F (i+1)*∫ r in rr (i+1)..rr (i+1+1), u r := by
  rw [pieces 39999 _ (fun i r => nz F i*u r) (fun i => Continuous.intervalIntegrable (by fun_prop) _ _)]
  --> ⊢ (∑ i ∈ range 39999, ∫ (r : ℝ) in rr (i + 1)..rr (i + 1 + 1), nz F (i + 1) * u r) + ∫ (r : ℝ) in rr 0..rr 1, nz F 0 * u r = …
  · generalize 39999 = n; /-> n : ℕ  ⊢ (∑ i ∈ range n, …) + … = ∑ i ∈ range n, … -/ simp [nz]
  --> ⊢ ∀ (r : ℝ), 0 < r → r ^ 2 * (rf F r * u r) = if ix r < 39999 + 1 then nz F (ix r) * u r else 0
  · intro r hr; simp only [rf, st, Nat.reduceAdd]; split_ifs
    --> r : ℝ;  hr : 0 < r;  h✝ : ix r < 40000  ⊢ r ^ 2 * (nz F (ix r) / r ^ 2 * u r) = nz F (ix r) * u r
    · field_simp
    --> r : ℝ;  hr : 0 < r;  h✝ : ¬ix r < 40000  ⊢ r ^ 2 * (0 / r ^ 2 * u r) = 0
    · simp
theorem rf_sq (F) : ∫ r in Set.Ioi 0, r^2*(rf F r*rf F r) ≤ ∑ i ∈ range 39999, hh (i+1)*(F (i+1)^2/rr (i+1)^2) := by
  have l (i) := (rr_mono (Nat.lt_add_one i)).le
  --> l : ∀ (i : ℕ), rr i ≤ rr (i + 1)
  have c (i) : IntervalIntegrable (fun r => nz F i^2/r^2) volume (rr i) (rr (i+1)) := by
    by_cases h : i = 0
    --> h : i = 0
    · simp [nz, h]
    --> h : ¬i = 0
    · exact ContinuousOn.intervalIntegrable_of_Icc (l i) (continuousOn_const.div (by fun_prop) fun r hr => (pow_pos ((rr_pos h).trans_le hr.1) 2).ne')
  rw [pieces 39999 _ _ c]
  --> ⊢ (∑ i ∈ range 39999, ∫ (r : ℝ) in rr (i + 1)..rr (i + 1 + 1), nz F (i + 1) ^ 2 / r ^ 2) + ∫ (r : ℝ) in rr 0..rr 1, nz F 0 ^ 2 / r ^ 2 ≤ …
  · generalize 39999 = n
    --> n : ℕ  ⊢ (∑ i ∈ range n, …) + … ≤ ∑ i ∈ range n, …
    refine add_le_of_le_of_nonpos (sum_le_sum fun i _ => ?_) (by simp [nz])
    --> i : ℕ;  x✝ : i ∈ range n
    --> ⊢ ∫ (r : ℝ) in rr (i + 1)..rr (i + 1 + 1), nz F (i + 1) ^ 2 / r ^ 2 ≤ hh (i + 1) * (F (i + 1) ^ 2 / rr (i + 1) ^ 2)
    rw [hh, ← smul_eq_mul, ← intervalIntegral.integral_const]
    --> ⊢ … ≤ ∫ (x : ℝ) in rr (i + 1)..rr (i + 1 + 1), F (i + 1) ^ 2 / rr (i + 1) ^ 2
    refine intervalIntegral.integral_mono_on (l _) (c _) (by simp) fun r hr => ?_
    --> r : ℝ;  hr : r ∈ Set.Icc (rr (i + 1)) (rr (i + 1 + 1))
    --> ⊢ nz F (i + 1) ^ 2 / r ^ 2 ≤ F (i + 1) ^ 2 / rr (i + 1) ^ 2
    have := rr_pos (Nat.add_one_ne_zero i)
    --> this : 0 < rr (i + 1)
    rw [nz, if_neg (by omega)]; gcongr; /-> ⊢ rr (i + 1) ≤ r -/ exact hr.1
  --> ⊢ ∀ (r : ℝ), 0 < r → r ^ 2 * (rf F r * rf F r) = if ix r < 39999 + 1 then nz F (ix r) ^ 2 / r ^ 2 else 0
  · intro r hr; simp only [rf, st, Nat.reduceAdd]; split_ifs
    --> r : ℝ;  hr : 0 < r;  h✝ : ix r < 40000
    --> ⊢ r ^ 2 * (nz F (ix r) / r ^ 2 * (nz F (ix r) / r ^ 2)) = nz F (ix r) ^ 2 / r ^ 2
    · field_simp
    --> r : ℝ;  hr : 0 < r;  h✝ : ¬ix r < 40000  ⊢ r ^ 2 * (0 / r ^ 2 * (0 / r ^ 2)) = 0
    · simp
theorem tb_nn (g t a i) : 0 ≤ tb g t a i := by unfold tb; /-> ⊢ 0 ≤ ↑(TB g t a (min 18200 ((i + 1) ^ 4 / 140737488355328))) / 1048576 -/ positivity
theorem radial (h : Dat.Facts) {g a l} (hg : g < 2) (ha : a < 57) (hl : l < 4) {u : ℝ → ℝ} (hu : Test u) :
    0 ≤ radialEnergy (st (tb g 0 a)) (rv g a) l u + (if l < 3 then 1 else 0)*∑ k ∈ range 2, (∫ r in Set.Ioi 0, r^2*(rf (ff g a l k) r*u r))^2 := by
  obtain ⟨t0, piv, last⟩ := h.1 g hg a ha l hl
  --> t0 : 1 / 2 ≤ tb g 0 a 0
  --> piv : ∀ i < 39999, 0 < stp g a l (i + 1) 6 (QQ g a l i 0) (QQ g a l i 1) (QQ g a l i 2) (QQ g a l i 3) (QQ g a l i 4) (QQ g a l i 5)
  --> last : 0 ≤ QQ g a l 39999 0
  have cu := hu.1.continuous
  --> cu : Continuous u
  have cd := hu.1.continuous_deriv (by simp)
  --> cd : Continuous (deriv u)
  have d (x) : HasDerivAt u (deriv u x) x := (hu.1.differentiable (by simp) x).hasDerivAt
  let G (i : ℕ) (r : ℝ) := tb g 0 a i*((r^2*deriv u r^2+l*(l+1)*u r^2)/2)+(nz (PP g a) i+zc i*r)*u r^2
  have cG (i) : Continuous (G i) := by simp only [G]; /-> ⊢ Continuous fun r => tb g 0 a i * ((r ^ 2 * deriv u r ^ 2 + ↑l * (↑l + 1) * u r ^ 2) / 2) + (nz (PP g a) i + zc i * r) * u r ^ 2 -/ fun_prop
  let Y (k n : ℕ) := ∑ i ∈ range n, ff g a l k (i+1)*∫ r in rr (i+1)..rr (i+1+1), u r
  have inv (n) : n ≤ 39999 → ∀ z t : ℝ, QQ g a l n 0*u (rr (n+1))^2+2*QQ g a l n 1*u (rr (n+1))*z+2*QQ g a l n 2*u (rr (n+1))*t+QQ g a l n 3*z^2+2*QQ g a l n 4*z*t+QQ g a l n 5*t^2 ≤
      (∑ i ∈ range n, ∫ r in rr (i+1)..rr (i+1+1), G (i+1) r)+(∫ r in rr 0..rr 1, G 0 r)+(if l < 3 then 1 else 0)*((Y 0 n+z)^2+(Y 1 n+t)^2) := by
    induction n with
    | zero =>
      --> ⊢ 0 ≤ 39999 → ∀ (z t : ℝ), QQ g a l 0 0 * u (rr (0 + 1)) ^ 2 + 2 * QQ g a l 0 1 * u (rr (0 + 1)) * z + 2 * QQ g a l 0 2 * u (rr (0 + 1)) * t + QQ g a l 0 3 * z ^ 2 + 2 * QQ g a l 0 4 * z * t + QQ g a l 0 5 * t ^ 2 ≤ ((∑ i ∈ range 0, …) + ∫ (r : ℝ) in rr 0..rr 1, G 0 r) + (if l < 3 then 1 else 0) * ((Y 0 0 + z) ^ 2 + (Y 1 0 + t) ^ 2)
      intro _ z t
      --> a✝ : 0 ≤ 39999;  z t : ℝ
      have := ftc_le (rr_nn 1) (fun x => (((hasDerivAt_id' x).fun_pow 2).fun_mul ((d x).fun_pow 2)).const_mul (-100)) (cG 0) (fun r hr => by
        --> r : ℝ;  hr : r ∈ Set.Ioo 0 (rr 1)
        --> ⊢ -100 * (↑2 * r ^ (2 - 1) * 1 * u r ^ 2 + r ^ 2 * (↑2 * u r ^ (2 - 1) * deriv u r)) ≤ G 0 r
        have r0 := hr.1
        --> r0 : 0 < r
        have r1 : 0 ≤ 1/400-r := by have := hr.2; norm_num [rr] at this; /-> this : r < 1 / 268435456 -/ linarith
        have t1 := sub_nonneg.2 t0
        --> t1 : 0 ≤ tb g 0 a 0 - 1 / 2
        have t2 := tb_nn g 0 a 0
        --> t2 : 0 ≤ tb g 0 a 0
        norm_num [G, nz, zc]
        --> ⊢ 100 * r * u r ^ 2 ≤ 100 * (2 * r * u r ^ 2 + r ^ 2 * (2 * u r * deriv u r)) + tb g 0 a 0 * ((r ^ 2 * deriv u r ^ 2 + ↑l * (↑l + 1) * u r ^ 2) / 2)
        linarith [show 0 ≤ (tb g 0 a 0-1/2)*(r*deriv u r)^2 by positivity, show 0 ≤ tb g 0 a 0*l*(l+1)*u r^2 by positivity, sq_nonneg (r*(deriv u r/2+200*u r)), show 0 ≤ (1/400-r)*r*u r^2 by positivity])
      --> this : -100 * (rr 1 ^ 2 * u (rr 1) ^ 2) - -100 * (0 ^ 2 * u 0 ^ 2) ≤ ∫ (x : ℝ) in 0..rr 1, G 0 x
      have q (j) := QQ.eq_def g a l 0 j
      --> q : ∀ (j : ℕ), QQ g a l 0 j = if 0 = 0 then if j = 0 then -(100 * rr 1 ^ 2) else if l < 3 ∧ (j = 3 ∨ j = 5) then 1 else 0 else stp g a l 0 j (QQ g a l (0 - 1) 0) (QQ g a l (0 - 1) 1) (QQ g a l (0 - 1) 2) (QQ g a l (0 - 1) 3) (QQ g a l (0 - 1) 4) (QQ g a l (0 - 1) 5)
      simp only [if_true] at q
      --> q : ∀ (j : ℕ), QQ g a l 0 j = if j = 0 then -(100 * rr 1 ^ 2) else if l < 3 ∧ (j = 3 ∨ j = 5) then 1 else 0
      by_cases k : l < 3 <;> simp [q, Y, k, rr0] <;> linarith
    | succ n ih =>
      --> ih : n ≤ 39999 → ∀ (z t : ℝ), QQ g a l n 0 * u (rr (n + 1)) ^ 2 + 2 * QQ g a l n 1 * u (rr (n + 1)) * z + 2 * QQ g a l n 2 * u (rr (n + 1)) * t + QQ g a l n 3 * z ^ 2 + 2 * QQ g a l n 4 * z * t + QQ g a l n 5 * t ^ 2 ≤ ((∑ i ∈ range n, ∫ (r : ℝ) in rr (i + 1)..rr (i + 1 + 1), G (i + 1) r) + ∫ (r : ℝ) in rr 0..rr 1, G 0 r) + (if l < 3 then 1 else 0) * ((Y 0 n + z) ^ 2 + (Y 1 n + t) ^ 2)
      --> ⊢ n + 1 ≤ 39999 → ∀ (z t : ℝ), QQ g a l (n + 1) 0 * u (rr (n + 1 + 1)) ^ 2 + 2 * QQ g a l (n + 1) 1 * u (rr (n + 1 + 1)) * z + 2 * QQ g a l (n + 1) 2 * u (rr (n + 1 + 1)) * t + QQ g a l (n + 1) 3 * z ^ 2 + 2 * QQ g a l (n + 1) 4 * z * t + QQ g a l (n + 1) 5 * t ^ 2 ≤ ((∑ i ∈ range (n + 1), …) + ∫ (r : ℝ) in rr 0..rr 1, G 0 r) + (if l < 3 then 1 else 0) * ((Y 0 (n + 1) + z) ^ 2 + (Y 1 (n + 1) + t) ^ 2)
      intro hn z t
      --> hn : n + 1 ≤ 39999;  z t : ℝ
      have lt := rr_mono (Nat.lt_add_one (n+1))
      --> lt : rr (n + 1) < rr (n + 1 + 1)
      obtain ⟨m, hm, c⟩ := cell d cd lt (tb g 0 a (n+1)*rr (n+1)^2/2) (cc g a l (n+1))
      --> m : ℝ;  hm : ∫ (x : ℝ) in rr (n + 1)..rr (n + 1 + 1), u x = (rr (n + 1 + 1) - rr (n + 1)) * m
      rw [← hh] at hm c
      --> hm : ∫ (x : ℝ) in rr (n + 1)..rr (n + 1 + 1), u x = hh (n + 1) * m
      --> c : 0 < spring (tb g 0 a (n + 1) * rr (n + 1) ^ 2 / 2) (cc g a l (n + 1)) (hh (n + 1)) → spring (tb g 0 a (n + 1) * rr (n + 1) ^ 2 / 2) (cc g a l (n + 1)) (hh (n + 1)) * ((m - u (rr (n + 1))) ^ 2 + (u (rr (n + 1 + 1)) - m) ^ 2) + cc g a l (n + 1) * hh (n + 1) * m ^ 2 ≤ ∫ (x : ℝ) in rr (n + 1)..rr (n + 1 + 1), tb g 0 a (n + 1) * rr (n + 1) ^ 2 / 2 * deriv u x ^ 2 + cc g a l (n + 1) * u x ^ 2
      have p := piv n hn
      --> p : 0 < stp g a l (n + 1) 6 (QQ g a l n 0) (QQ g a l n 1) (QQ g a l n 2) (QQ g a l n 3) (QQ g a l n 4) (QQ g a l n 5)
      have q (j) := QQ.eq_def g a l (n+1) j
      --> q : ∀ (j : ℕ), QQ g a l (n + 1) j = if n + 1 = 0 then if j = 0 then -(100 * rr 1 ^ 2) else if l < 3 ∧ (j = 3 ∨ j = 5) then 1 else 0 else stp g a l (n + 1) j (QQ g a l (n + 1 - 1) 0) (QQ g a l (n + 1 - 1) 1) (QQ g a l (n + 1 - 1) 2) (QQ g a l (n + 1 - 1) 3) (QQ g a l (n + 1 - 1) 4) (QQ g a l (n + 1 - 1) 5)
      simp only [stp, Nat.cast_ofNat, Nat.add_one_ne_zero, if_false, Nat.add_sub_cancel] at p q
      --> p : 0 < step 6 (QQ g a l n 0) (QQ g a l n 1) (QQ g a l n 2) (QQ g a l n 3) (QQ g a l n 4) (QQ g a l n 5) (spring (tb g 0 a (n + 1) * rr (n + 1) ^ 2 / 2) (cc g a l (n + 1)) (hh (n + 1))) (cc g a l (n + 1) * hh (n + 1)) (ff g a l 0 (n + 1) * hh (n + 1)) (ff g a l 1 (n + 1) * hh (n + 1))
      --> q : ∀ (j : ℕ), QQ g a l (n + 1) j = step j (QQ g a l n 0) (QQ g a l n 1) (QQ g a l n 2) (QQ g a l n 3) (QQ g a l n 4) (QQ g a l n 5) (spring (tb g 0 a (n + 1) * rr (n + 1) ^ 2 / 2) (cc g a l (n + 1)) (hh (n + 1))) (cc g a l (n + 1) * hh (n + 1)) (ff g a l 0 (n + 1) * hh (n + 1)) (ff g a l 1 (n + 1) * hh (n + 1))
      obtain ⟨k, s⟩ := step_ok _ _ _ _ _ _ _ _ _ _ (u (rr (n+1))) m (u (rr (n+1+1))) z t p
      --> k : 0 < spring (tb g 0 a (n + 1) * rr (n + 1) ^ 2 / 2) (cc g a l (n + 1)) (hh (n + 1))
      simp only [q]; refine s.trans ?_
      have i := ih (by omega) (ff g a l 0 (n+1)*hh (n+1)*m+z) (ff g a l 1 (n+1)*hh (n+1)*m+t)
      have c2 := (c k).trans (intervalIntegral.integral_mono_on lt.le (Continuous.intervalIntegrable (by fun_prop) _ _) ((cG (n+1)).intervalIntegrable _ _) fun r hr => by
        --> r : ℝ;  hr : r ∈ Set.Icc (rr (n + 1)) (rr (n + 1 + 1))
        --> ⊢ tb g 0 a (n + 1) * rr (n + 1) ^ 2 / 2 * deriv u r ^ 2 + cc g a l (n + 1) * u r ^ 2 ≤ G (n + 1) r
        simp [G, nz, zc, cc]
        --> ⊢ … + (PP g a (n + 1) + tb g 0 a (n + 1) * (↑l * (↑l + 1)) / 2) * u r ^ 2 ≤ tb g 0 a (n + 1) * ((r ^ 2 * deriv u r ^ 2 + ↑l * (↑l + 1) * u r ^ 2) / 2) + PP g a (n + 1) * u r ^ 2
        linarith only [mul_le_mul_of_nonneg_left (pow_le_pow_left₀ (rr_nn _) hr.1 2) (mul_nonneg (tb_nn g 0 a (n+1)) (sq_nonneg (deriv u r)))])
      --> c2 : spring (tb g 0 a (n + 1) * rr (n + 1) ^ 2 / 2) (cc g a l (n + 1)) (hh (n + 1)) * ((m - u (rr (n + 1))) ^ 2 + (u (rr (n + 1 + 1)) - m) ^ 2) + cc g a l (n + 1) * hh (n + 1) * m ^ 2 ≤ ∫ (u : ℝ) in rr (n + 1)..rr (n + 1 + 1), G (n + 1) u
      --> ⊢ (long)
      simp only [Y, sum_range_succ, hm] at i ⊢
      linarith only [i, c2]
  have := inv 39999 le_rfl 0 0
  --> this : QQ g a l 39999 0 * u (rr (39999 + 1)) ^ 2 + 2 * QQ g a l 39999 1 * u (rr (39999 + 1)) * 0 + 2 * QQ g a l 39999 2 * u (rr (39999 + 1)) * 0 + QQ g a l 39999 3 * 0 ^ 2 + 2 * QQ g a l 39999 4 * 0 * 0 + QQ g a l 39999 5 * 0 ^ 2 ≤ ((∑ i ∈ range 39999, ∫ (r : ℝ) in rr (i + 1)..rr (i + 1 + 1), G (i + 1) r) + ∫ (r : ℝ) in rr 0..rr 1, G 0 r) + (if l < 3 then 1 else 0) * ((Y 0 39999 + 0) ^ 2 + (Y 1 39999 + 0) ^ 2)
  simp only [mul_zero, add_zero, zero_pow two_ne_zero] at this
  --> this : … ≤ … + (if l < 3 then 1 else 0) * (Y 0 39999 ^ 2 + Y 1 39999 ^ 2)
  rw [sum_range_succ, sum_range_one, rf_int _ cu, rf_int _ cu, radialEnergy, pieces 39999 _ G fun i => (cG i).intervalIntegrable _ _]
  --> ⊢ 0 ≤ ((∑ i ∈ range 39999, ∫ (r : ℝ) in rr (i + 1)..rr (i + 1 + 1), G (i + 1) r) + ∫ (r : ℝ) in rr 0..rr 1, G 0 r) + (if l < 3 then 1 else 0) * ((∑ i ∈ range 39999, ff g a l 0 (i + 1) * ∫ (r : ℝ) in rr (i + 1)..rr (i + 1 + 1), u r) ^ 2 + (∑ i ∈ range 39999, ff g a l 1 (i + 1) * ∫ (r : ℝ) in rr (i + 1)..rr (i + 1 + 1), u r) ^ 2)
  · exact (mul_nonneg last (sq_nonneg _)).trans this
  --> ⊢ ∀ (r : ℝ), 0 < r → st (tb g 0 a) r * ((r ^ 2 * deriv u r ^ 2 + ↑l * (↑l + 1) * u r ^ 2) / 2) + r ^ 2 * rv g a r * u r ^ 2 = if ix r < 39999 + 1 then G (ix r) r else 0
  · intro r hr; simp only [rv, rf, st, G, Nat.reduceAdd]; split_ifs
    --> r : ℝ;  hr : 0 < r;  h✝ : ix r < 40000
    --> ⊢ tb g 0 a (ix r) * … + r ^ 2 * (nz (PP g a) (ix r) / r ^ 2 + zc (ix r) * (1 / r)) * u r ^ 2 = tb g 0 a (ix r) * ((r ^ 2 * deriv u r ^ 2 + ↑l * (↑l + 1) * u r ^ 2) / 2) + (nz (PP g a) (ix r) + zc (ix r) * r) * u r ^ 2
    · field_simp
    --> r : ℝ;  hr : 0 < r;  h✝ : ¬ix r < 40000
    --> ⊢ 0 * ((r ^ 2 * deriv u r ^ 2 + ↑l * (↑l + 1) * u r ^ 2) / 2) + r ^ 2 * (0 / r ^ 2 + 0 * (1 / r)) * u r ^ 2 = 0
    · simp
theorem rf_bd (F) : ∃ C, ∀ r, 0 ≤ r → |rf F r| ≤ C := by
  obtain ⟨C, c⟩ := st_bd (nz F)
  --> C : ℝ;  c : ∀ (r : ℝ), |st (nz F) r| ≤ C
  have c0 := (abs_nonneg _).trans (c 0)
  --> c0 : 0 ≤ C
  have := rr_pos one_ne_zero
  --> this : 0 < rr 1
  refine ⟨C/rr 1^2, fun r hr => ?_⟩
  --> r : ℝ;  hr : 0 ≤ r  ⊢ |rf F r| ≤ C / rr 1 ^ 2
  by_cases h : ix r = 0
  --> h : ix r = 0
  · simp [rf, st, nz, h]; /-> ⊢ 0 ≤ C / rr 1 ^ 2 -/ positivity
  --> h : ¬ix r = 0
  · rw [rf, abs_div, abs_sq]; gcongr
    --> ⊢ |st (nz F) r| ≤ C
    exacts [c r, (le_ix hr).1 (by omega)]
@[fun_prop] theorem rf_meas (F) : Measurable (rf F) := by unfold rf; /-> ⊢ Measurable fun r => st (nz F) r / r ^ 2 -/ fun_prop
theorem st_slow (F) (c : Space) : Slow fun x => st F ‖x-c‖ := by
  obtain ⟨C, h⟩ := st_bd F; /-> C : ℝ;  h : ∀ (r : ℝ), |st F r| ≤ C -/ exact .of_bounded (by fun_prop) C fun _ => h _
theorem rv_weight (g a) (c : Space) : Weight fun x => rv g a ‖x-c‖ := by
  obtain ⟨C, h⟩ := rf_bd (PP g a)
  --> C : ℝ;  h : ∀ (r : ℝ), 0 ≤ r → |rf (PP g a) r| ≤ C
  have a : Slow fun x => rf (PP g a) ‖x-c‖ := .of_bounded (by fun_prop) C fun _ => h _ (norm_nonneg _)
  --> ⊢ Weight fun x => rv g a✝ ‖x - c‖
  have b := (show Weight fun x : Space => 1/‖x-c‖ by fun_prop).mul_slow (st_slow zc c)
  --> b : Weight fun x => 1 / ‖x - c‖ * st zc ‖x - c‖
  simp only [rv, mul_comm (st zc _)]; /-> ⊢ Weight fun x => rf (PP g a✝) ‖x - c‖ + 1 / ‖x - c‖ * st zc ‖x - c‖ -/ exact a.weight.add b
theorem rf_rapid (F l m) (c : Space) : Rapid fun x => timesHarmonic (rf F) l m (x-c) := by
  obtain ⟨C, h⟩ := rf_bd F
  --> C : ℝ;  h : ∀ (r : ℝ), 0 ≤ r → |rf F r| ≤ C
  have cs : Continuous (solidHarmonic l m) := by fun_prop
  obtain ⟨D, k⟩ := (isCompact_closedBall (0:Space) 1).exists_bound_of_continuousOn cs.continuousOn
  --> D : ℝ;  k : ∀ x ∈ Metric.closedBall 0 1, ‖solidHarmonic l m x‖ ≤ D
  have c0 := (abs_nonneg _).trans (h 0 le_rfl)
  --> c0 : 0 ≤ C
  have d0 := (norm_nonneg _).trans (k 0 (by simp))
  --> d0 : 0 ≤ D
  have r0 := rr_nn 40000
  --> r0 : 0 ≤ rr 40000
  refine ⟨by unfold timesHarmonic; fun_prop, fun n => ⟨(1+(rr 40000+‖c‖))^n*(C*D), fun x => ?_⟩⟩
  --> n : ℕ;  x : Space
  --> ⊢ (1 + ‖x‖) ^ n * |timesHarmonic (rf F) l m (x - c)| ≤ (1 + (rr 40000 + ‖c‖)) ^ n * (C * D)
  unfold timesHarmonic
  --> ⊢ (1 + ‖x‖) ^ n * |rf F ‖x - c‖ * solidHarmonic l m (‖x - c‖⁻¹ • (x - c))| ≤ …
  by_cases i : ix ‖x-c‖ < 40000
  --> i : ix ‖x - c‖ < 40000
  · rw [← not_le, le_ix (norm_nonneg _)] at i
    --> i : ¬rr 40000 ≤ ‖x - c‖
    rw [abs_mul]; gcongr
    --> ⊢ ‖x‖ ≤ rr 40000 + ‖c‖
    · linarith [norm_sub_norm_le x c]
    --> ⊢ |rf F ‖x - c‖| ≤ C
    · exact h _ (norm_nonneg _)
    --> ⊢ |solidHarmonic l m (‖x - c‖⁻¹ • (x - c))| ≤ D
    · exact k _ (by simp [norm_smul, inv_mul_le_one])
  --> i : ¬ix ‖x - c‖ < 40000
  · simp [rf, st, i]; /-> ⊢ 0 ≤ (1 + (rr 40000 + ‖c‖)) ^ n * (C * D) -/ positivity
def orb (g a l : ℕ) (m : ℤ) (k : ℕ) (x : Space) := timesHarmonic (rf (ff g a l k)) l m (x-RR g a)
theorem orb_sq (g a l k : ℕ) {m} (hm : m ∈ Icc (-l:ℤ) l) : ∫ x, orb g a l m k x^2 ≤ fN g a l k := by
  have r := rf_rapid (ff g a l k) l m 0
  --> r : Rapid fun x => timesHarmonic (rf (ff g a l k)) l m (x - 0)
  simp only [sub_zero] at r
  --> r : Rapid fun x => timesHarmonic (rf (ff g a l k)) l m x
  unfold orb
  --> ⊢ ∫ (x : Space), timesHarmonic (rf (ff g a l k)) l m (x - RR g a) ^ 2 ≤ fN g a l k
  rw [integral_sub_right_eq_self (fun x => timesHarmonic (rf (ff g a l k)) l m x^2)]
  --> ⊢ ∫ (x : Space), timesHarmonic (rf (ff g a l k)) l m x ^ 2 ∂volume ≤ fN g a l k
  simp only [sq]
  --> ⊢ ∫ (x : Space), … * timesHarmonic (rf (ff g a l k)) l m x ∂volume ≤ fN g a l k
  rw [integral_timesHarmonic_mul_timesHarmonic hm hm (by generalize timesHarmonic _ l m = f at r; fun_prop), if_pos ⟨rfl, rfl⟩, fN]
  --> ⊢ ∫ (r : ℝ) in Set.Ioi 0, r ^ 2 * (rf (ff g a l k) r * rf (ff g a l k) r) ≤ ∑ i ∈ range 39999, hh (i + 1) * (ff g a l k (i + 1) ^ 2 / rr (i + 1) ^ 2)
  exact rf_sq _
theorem atomic (h : Dat.Facts) {g a} (hg : g < 2) (ha : a < 57) {u : Space → ℝ} (hu : Test u) :
    0 ≤ (∫ x, st (tb g 0 a) ‖x-RR g a‖*(gradSq u x/2)+rv g a ‖x-RR g a‖*u x^2)+∑ l ∈ range 3, ∑ m ∈ Icc (-l:ℤ) l, ∑ k ∈ range 2, (∫ x, orb g a l m k x*u x)^2 := by
  have := sum_radialEnergy_le (w := st (tb g 0 a)) (v := rv g a) (RR g a) 3 hu (fun r _ => by unfold st; split_ifs; /-> r : ℝ;  x✝ : r > 0;  h✝ : ix r < 40000  ⊢ 0 ≤ tb g 0 a (ix r) -/ exacts [tb_nn .., le_rfl])
    (by simpa using st_li (tb g 0 a) (continuous_const (y := 1))) (by
      --> ⊢ LocallyIntegrable (fun r => r ^ 2 * rv g a r) volume
      refine (congrArg (fun f : ℝ → ℝ => LocallyIntegrable f) ?_).mpr ((st_li (nz (PP g a)) (continuous_const (y := 1))).add (st_li zc continuous_id))
      --> ⊢ (fun r => r ^ 2 * rv g a r) = (fun r => st (nz (PP g a)) r * 1) + fun r => st zc r * id r
      ext r; by_cases z : r = 0
      --> r : ℝ;  z : r = 0
      --> ⊢ r ^ 2 * rv g a r = ((fun r => st (nz (PP g a)) r * 1) + fun r => st zc r * id r) r
      · simp [z, st, ix, nz]
      --> r : ℝ;  z : ¬r = 0
      --> ⊢ r ^ 2 * rv g a r = ((fun r => st (nz (PP g a)) r * 1) + fun r => st zc r * id r) r
      · simp [rv, rf]; field_simp) (st_meas _) (by unfold rv; /-> ⊢ Measurable fun r => rf (PP g a) r + st zc r * (1 / r) -/ fun_prop)
    (fun R hR => by simpa using radial h hg ha (l := 3) (by omega) hR)
  --> this : ∑ l ∈ range 3, ∑ m ∈ Icc (-↑l) ↑l, radialEnergy (st (tb g 0 a)) (rv g a) l (partialWave (RR g a) l m u) ≤ ∫ (x : Space), st (tb g 0 a) ‖x - RR g a‖ * (gradSq u x / 2) + rv g a ‖x - RR g a‖ * u x ^ 2
  refine le_trans ?_ (add_le_add this le_rfl)
  --> ⊢ 0 ≤ ∑ l ∈ range 3, ∑ m ∈ Icc (-↑l) ↑l, radialEnergy (st (tb g 0 a)) (rv g a) l (partialWave (RR g a) l m u) + …
  simp only [← sum_add_distrib]
  --> ⊢ 0 ≤ ∑ x ∈ range 3, ∑ x_1 ∈ Icc (-↑x) ↑x, (radialEnergy (st (tb g 0 a)) (rv g a) x (partialWave (RR g a) x x_1 u) + ∑ k ∈ range 2, (∫ (x_2 : Space), orb g a x x_1 k x_2 * u x_2) ^ 2)
  refine sum_nonneg fun l hl => sum_nonneg fun m _ => ?_
  --> l : ℕ;  hl : l ∈ range 3;  m : ℤ;  x✝ : m ∈ Icc (-↑l) ↑l
  --> ⊢ 0 ≤ radialEnergy (st (tb g 0 a)) (rv g a) l (partialWave (RR g a) l m u) + ∑ k ∈ range 2, (∫ (x : Space), orb g a l m k x * u x) ^ 2
  rw [mem_range] at hl
  --> hl : l < 3
  refine (radial h hg ha (l := l) (by omega) (test_partialWave hu (RR g a) l m)).trans_eq ?_
  --> ⊢ … + (if l < 3 then 1 else 0) * ∑ k ∈ range 2, (∫ (r : ℝ) in Set.Ioi 0, r ^ 2 * (rf (ff g a l k) r * partialWave (RR g a) l m u r)) ^ 2 = radialEnergy (st (tb g 0 a)) (rv g a) l (partialWave (RR g a) l m u) + …
  rw [if_pos hl, one_mul]; congr 1
  --> ⊢ ∑ k ∈ range 2, (∫ (r : ℝ) in Set.Ioi 0, r ^ 2 * (rf (ff g a l k) r * partialWave (RR g a) l m u r)) ^ 2 = ∑ k ∈ range 2, (∫ (x : Space), orb g a l m k x * u x) ^ 2
  refine sum_congr rfl fun k _ => ?_
  --> k : ℕ;  x✝ : k ∈ range 2
  --> ⊢ (∫ (r : ℝ) in Set.Ioi 0, r ^ 2 * (rf (ff g a l k) r * partialWave (RR g a) l m u r)) ^ 2 = (∫ (x : Space), orb g a l m k x * u x) ^ 2
  have r : Rapid (orb g a l m k) := rf_rapid ..
  have i : Integrable fun x => orb g a l m k x*u x := by fun_prop
  exact congrArg (·^2) (integral_timesHarmonic_mul _ i).symm
end
end

-- Module Low
section
noncomputable section
open QM Finset Numerics
def VV (g : ℕ) (x : Space) := ∑ a ∈ range 57, rv g a ‖x-RR g a‖
theorem VV_weight (g) : Weight (VV g) := by
  have := fun a => rv_weight g a (RR g a)
  --> this : ∀ (a : ℕ), Weight fun x => rv g a ‖x - RR g a‖
  unfold VV; apply Weight.sum; intros; /-> a✝ : i✝ ∈ range 57  ⊢ Weight fun x => rv g i✝ ‖x - RR g i✝‖ -/ apply this
theorem fill (h : Dat.Facts) {g} (hg : g < 2) (hc : cap g 0 = 1048576) {ψ : Config 216 → ℝ} (hψ : Test ψ) (hP : Pauli 108 ψ) (hn : ∫ x, ψ x^2 = 1) :
    -cost g + -cost g ≤ ∑ i, ((∫ x, gradSqOf i ψ x)/2+∫ x, VV g (x i)*ψ x^2) := by
  suffices k : ∀ s, -cost g ≤ ∑ i with spin 108 i = s, ((∫ x, gradSqOf i ψ x)/2+∫ x, VV g (x i)*ψ x^2) from add_spins (k 0) (k 1)
  intro s
  --> s : ℕ
  refine le_trans ?_ (filling_squares (e := 0) (t := range 57 ×ˢ (range 3).sigma fun l : ℕ => Icc (-l:ℤ) l ×ˢ range 2) (w := fun _ => 1) (f := fun i => orb g i.1 i.2.1 i.2.2.1 i.2.2.2) s (by omega) hP hψ (VV_weight g) (fun _ _ => rf_rapid ..) (fun _ _ => zero_le_one) fun u hu => ?_)
  --> ⊢ -cost g ≤ (↑(spinCount 216 108 s) * 0 - ∑ a ∈ range 57 ×ˢ (range 3).sigma fun l => Icc (-↑l) ↑l ×ˢ range 2, 1 * ∫ (y : Space), orb g a.1 a.2.fst a.2.snd.1 a.2.snd.2 y ^ 2) * ∫ (x : Config 216), ψ x ^ 2
  · simp only [hn, mul_one, mul_zero, one_mul, zero_sub, neg_le_neg_iff, sum_product, sum_sigma, cost]
    --> ⊢ ∑ x ∈ range 57, ∑ x_1 ∈ range 3, ∑ x_2 ∈ Icc (-↑x_1) ↑x_1, ∑ x_3 ∈ range 2, ∫ (y : Space), orb g x x_1 x_2 x_3 y ^ 2 ≤ ∑ a ∈ range 57, ∑ l ∈ range 3, ↑(2 * l + 1) * ∑ k ∈ range 2, fN g a l k
    refine sum_le_sum fun a _ => sum_le_sum fun l _ => (sum_le_sum fun m hm => sum_le_sum fun k _ => orb_sq g a l k hm).trans_eq ?_
    --> a : ℕ;  x✝¹ : a ∈ range 57;  l : ℕ;  x✝ : l ∈ range 3
    --> ⊢ ∑ i ∈ Icc (-↑l) ↑l, ∑ i ∈ range 2, fN g a l i = ↑(2 * l + 1) * ∑ k ∈ range 2, fN g a l k
    rw [sum_const, nsmul_eq_mul, Int.card_Icc]; congr 2; /-> ⊢ (↑l + 1 - -↑l).toNat = 2 * l + 1 -/ omega
  --> u : Space → ℝ;  hu : Test u
  --> ⊢ 0 * ∫ (y : Space), u y ^ 2 ≤ form₁ (VV g) u u + ∑ a ∈ range 57 ×ˢ (range 3).sigma fun l => Icc (-↑l) ↑l ×ˢ range 2, 1 * (∫ (y : Space), orb g a.1 a.2.fst a.2.snd.1 a.2.snd.2 y * u y) ^ 2
  · simp only [zero_mul, one_mul, sum_product, sum_sigma]
    --> ⊢ 0 ≤ form₁ (VV g) u u + ∑ x ∈ range 57, ∑ x_1 ∈ range 3, ∑ x_2 ∈ Icc (-↑x_1) ↑x_1, ∑ x_3 ∈ range 2, (∫ (y : Space), orb g x x_1 x_2 x_3 y * u y) ^ 2
    refine (sum_nonneg fun a ha => atomic h hg (mem_range.1 ha) hu).trans ?_
    --> ⊢ ∑ i ∈ range 57, ((∫ (x : Space), st (tb g 0 i) ‖x - RR g i‖ * (gradSq u x / 2) + rv g i ‖x - RR g i‖ * u x ^ 2) + ∑ l ∈ range 3, ∑ m ∈ Icc (-↑l) ↑l, ∑ k ∈ range 2, (∫ (x : Space), orb g i l m k x * u x) ^ 2) ≤ …
    have I {w v : Space → ℝ} (hw : Slow w) (hv : Weight v) : Integrable fun x => w x*(gradSq u x/2)+v x*u x^2 := by unfold gradSq; /-> ⊢ Integrable (fun x => w x * ((∑ k, pd (unit k) u x ^ 2) / 2) + v x * u x ^ 2) volume -/ fun_prop
    have J (a) (_ : a ∈ range 57) := I (st_slow (tb g 0 a) (RR g a)) (rv_weight g a (RR g a))
    --> J : ∀ a ∈ range 57, Integrable (fun x => st (tb g 0 a) ‖x - RR g a‖ * (gradSq u x / 2) + rv g a ‖x - RR g a‖ * u x ^ 2) volume
    have W := VV_weight g
    --> W : Weight (VV g)
    rw [sum_add_distrib, ← integral_finsetSum _ J]
    --> ⊢ (∫ (a : Space), ∑ i ∈ range 57, (st (tb g 0 i) ‖a - RR g i‖ * (gradSq u a / 2) + rv g i ‖a - RR g i‖ * u a ^ 2)) + ∑ x ∈ range 57, ∑ l ∈ range 3, ∑ m ∈ Icc (-↑l) ↑l, ∑ k ∈ range 2, (∫ (x_1 : Space), orb g x l m k x_1 * u x_1) ^ 2 ≤ …
    refine add_le_add (integral_mono (integrable_finsetSum _ J) (by fun_prop) fun x => ?_) le_rfl
    --> x : Space
    --> ⊢ ∑ i ∈ range 57, (st (tb g 0 i) ‖x - RR g i‖ * (gradSq u x / 2) + rv g i ‖x - RR g i‖ * u x ^ 2) ≤ ∑ k, pd (unit k) u x * pd (unit k) u x / 2 + VV g x * (u x * u x)
    simp only [sum_add_distrib, ← sum_mul, ← sq, ← sum_div]
    --> ⊢ (∑ i ∈ range 57, st (tb g 0 i) ‖x - RR g i‖) * (gradSq u x / 2) + (∑ i ∈ range 57, rv g i ‖x - RR g i‖) * u x ^ 2 ≤ (∑ i, pd (unit i) u x ^ 2) / 2 + VV g x * u x ^ 2
    refine add_le_add (mul_le_of_le_one_left (by unfold gradSq; positivity) ?_) le_rfl
    --> ⊢ ∑ i ∈ range 57, st (tb g 0 i) ‖x - RR g i‖ ≤ 1
    refine le_trans (sum_le_sum fun a _ => ?_) ((part h hg two_pos x _ fun a => ix_hi (norm_nonneg _)).trans (by norm_num [hc]))
    --> a : ℕ;  x✝ : a ∈ range 57  ⊢ st (tb g 0 a) ‖x - RR g a‖ ≤ tb g 0 a (ix ‖x - RR g a‖)
    unfold st; split_ifs; /-> h✝ : ix ‖x - RR g a‖ < 40000  ⊢ tb g 0 a (ix ‖x - RR g a‖) ≤ tb g 0 a (ix ‖x - RR g a‖) -/ exacts [le_rfl, tb_nn ..]
def SS (s r : ℝ) := 1/r-softCoulomb (1/√s) r
theorem SS_nn (s) {r} (h : 0 < r) : 0 ≤ SS s r := sub_nonneg.2 (softCoulomb_le _ h)
theorem SS_le (s r) : SS s r ≤ 1/r := sub_le_self _ (softCoulomb_nonneg (by positivity) _)
theorem dmono {r t : ℝ} (h : 0 < r) (k : r ≤ t) : Monotone fun μ => softCoulomb μ r-softCoulomb μ t :=
  monotone_of_hasDerivAt_nonneg (fun μ => (Kernel.hasDerivAt_soft μ r).fun_sub (Kernel.hasDerivAt_soft μ t)) fun μ => by
    --> ⊢ 0 μ ≤ 2 / √Real.pi * Real.exp (-μ ^ 2 * r ^ 2) - 2 / √Real.pi * Real.exp (-μ ^ 2 * t ^ 2)
    simp only [Pi.zero_apply, sub_nonneg, neg_mul]; /-> ⊢ 2 / √Real.pi * Real.exp (-(μ ^ 2 * t ^ 2)) ≤ 2 / √Real.pi * Real.exp (-(μ ^ 2 * r ^ 2)) -/ gcongr
theorem SS_anti (s) {r t} (h : 0 < r) (k : r ≤ t) : SS s t ≤ SS s r := by
  have := (dmono h k).ge_of_tendsto ((tendsto_softCoulomb h).sub (tendsto_softCoulomb (h.trans_le k))) (1/√s)
  unfold SS; linarith
theorem sr_eq {s r} (h : 0 < s) (k : 0 < r) : sr s r = SS s r := by simp [sr, SS, sf_eq h k.le]
structure Good (g a : ℕ) : Prop where
  v : 0 < vd g
  w : 0 < w0 g
  l : 0 ≤ la g a
  z : ZZ a+la g a ≤ 50
  s : ∑ k ∈ range 4, cq g a k = ZZ a
  d : ds g a (1-g) a ≤ 0.3001^2
  c : ∀ k ∈ range 4, 0 ≤ cq g a k ∧ 0 < cv g a k
  W : ∀ i ∈ range 2000, 0 < wD g a i ∧ wD g a i ≤ w0 g ∧ sg (wD g a i) ≤ 50
theorem good (h : Dat.Facts) {g} (hg : g < 2) (a) (ha : a ∈ range 57) : Good g a := by
  have := h.2.2.2.1 g hg a (mem_range.1 ha)
  --> this : 0 < vd g ∧ 0 < w0 g ∧ 0 ≤ la g a ∧ ↑(ZZ a) + la g a ≤ 50 ∧ ∑ k ∈ range 4, cq g a k = ↑(ZZ a) ∧ ds g a (1 - g) a ≤ 0.3001 ^ 2 ∧ (∀ k < 4, 0 ≤ cq g a k ∧ 0 < cv g a k) ∧ ∀ i < 2000, 0 < wD g a i ∧ wD g a i ≤ w0 g ∧ sg (wD g a i) ≤ 50
  try simp only [Nat.cast_zero, Nat.cast_ofNat] at this
  obtain ⟨a, b, c, d, e, f, g, h⟩ := this
  --> hg : g✝ < 2;  ha : a✝ ∈ range 57;  a : 0 < vd g✝;  b : 0 < w0 g✝;  c : 0 ≤ la g✝ a✝
  --> d : ↑(ZZ a✝) + la g✝ a✝ ≤ 50;  e : ∑ k ∈ range 4, cq g✝ a✝ k = ↑(ZZ a✝)
  --> f : ds g✝ a✝ (1 - g✝) a✝ ≤ 0.3001 ^ 2;  g : ∀ k < 4, 0 ≤ cq g✝ a✝ k ∧ 0 < cv g✝ a✝ k
  --> h : ∀ i < 2000, 0 < wD g✝ a✝ i ∧ wD g✝ a✝ i ≤ w0 g✝ ∧ sg (wD g✝ a✝ i) ≤ 50  ⊢ Good g✝ a✝
  exact ⟨a, b, c, d, e, f.trans (by norm_num), fun k m => g k (mem_range.1 m), fun k m => h k (mem_range.1 m)⟩
def At (g a : ℕ) (w r : ℝ) := ∑ k ∈ range 4, cq g a k*SS (w+cv g a k) r+la g a*SS (w+vd g) r
def wr (g a : ℕ) (r : ℝ) := if ix r < 40000 then wD g a (ix r/20) else w0 g
theorem Good.wrb {g a} (G : Good g a) (r) : 0 < wr g a r ∧ wr g a r ≤ w0 g := by
  unfold wr; split_ifs
  --> h✝ : ix r < 40000  ⊢ 0 < wD g a (ix r / 20) ∧ wD g a (ix r / 20) ≤ w0 g
  · have := G.W (ix r/20) (mem_range.2 (by omega)); /-> this : 0 < wD g a (ix r / 20) ∧ wD g a (ix r / 20) ≤ w0 g ∧ sg (wD g a (ix r / 20)) ≤ 50 -/ tauto
  --> h✝ : ¬ix r < 40000  ⊢ 0 < w0 g ∧ w0 g ≤ w0 g
  · exact ⟨G.w, le_rfl⟩
theorem Good.atle {g a w r t} (G : Good g a) (hw : 0 < w) (h : 0 < r) (k : r ≤ t) : At g a w t ≤ att g a w r := by
  refine add_le_add (sum_le_sum fun j hj => ?_) ?_
  --> j : ℕ;  hj : j ∈ range 4  ⊢ cq g a j * SS (w + cv g a j) t ≤ cq g a j * sr (w + cv g a j) r
  · rw [sr_eq (add_pos hw (G.c j hj).2) h]; /-> ⊢ cq g a j * SS (w + cv g a j) t ≤ cq g a j * SS (w + cv g a j) r -/ exact mul_le_mul_of_nonneg_left (SS_anti _ h k) (G.c j hj).1
  --> ⊢ la g a * SS (w + vd g) t ≤ la g a * sr (w + vd g) r
  · rw [sr_eq (add_pos hw G.v) h]; /-> ⊢ la g a * SS (w + vd g) t ≤ la g a * SS (w + vd g) r -/ exact mul_le_mul_of_nonneg_left (SS_anti _ h k) G.l
theorem Good.rvle {g a r} (G : Good g a) (h : 0 < r) : rv g a r-tb g 1 a (ix r)-att g a (w0 g) (rr 40000)+(sg (wr g a r)-sg (w0 g)) ≤
    la g a*SS (wr g a r+vd g) (r+0.3001)-At g a (wr g a r) r := by
  have R := rr_pos (i := 40000) (by omega)
  --> R : 0 < rr 40000
  have t0 : 0 ≤ att g a (w0 g) (rr 40000) := le_trans (add_nonneg (sum_nonneg fun k hk => mul_nonneg (G.c k hk).1 (SS_nn _ R)) (mul_nonneg G.l (SS_nn _ R))) (G.atle G.w R le_rfl)
  have u0 := tb_nn g 1 a (ix r)
  --> u0 : 0 ≤ tb g 1 a (ix r)
  have s0 := mul_nonneg G.l (SS_nn (wr g a r+vd g) (show 0 < r+0.3001 by positivity))
  --> s0 : 0 ≤ la g a * SS (wr g a r + vd g) (r + 0.3001)
  have wp := (G.wrb r).1
  --> wp : 0 < wr g a r
  have lo := ix_lo h.le; have hi := ix_hi h.le
  --> lo : rr (ix r) ≤ r;  hi : r < rr (ix r + 1)
  by_cases i : ix r < 40000; swap
  --> i : ¬ix r < 40000
  · have := G.atle G.w R ((le_ix h.le).1 (not_lt.1 i))
    --> this : At g a (w0 g) r ≤ att g a (w0 g) (rr 40000)
    simp only [rv, rf, st, wr, if_neg i, zero_div] at s0 ⊢; /-> s0 : 0 ≤ la g a * SS (w0 g + vd g) (r + 0.3001)  ⊢ 0 + 0 * (1 / r) - tb g 1 a (ix r) - att g a (w0 g) (rr 40000) + (sg (w0 g) - sg (w0 g)) ≤ la g a * SS (w0 g + vd g) (r + 0.3001) - At g a (w0 g) r -/ linarith
  --> i : ix r < 40000
  have e : wD g a (ix r/20) = wr g a r := by rw [wr, if_pos i]
  by_cases z : ix r = 0
  --> z : ix r = 0
  · have v : rv g a r = -100*(1/r) := by simp [rv, rf, st, nz, zc, z]
    have s := (G.W (ix r/20) (mem_range.2 (by omega))).2.2
    --> s : sg (wD g a (ix r / 20)) ≤ 50
    rw [e] at s
    --> s : sg (wr g a r) ≤ 50
    have r1 : 1 ≤ 1/r := by rw [le_div_iff₀ h]; norm_num [z, rr] at hi; /-> hi : r < 1 / 268435456  ⊢ 1 * r ≤ 1 -/ linarith
    have : At g a (wr g a r) r ≤ (ZZ a+la g a)*(1/r) := by
      rw [← G.s, add_mul, sum_mul]
      --> ⊢ At g a (wr g a r) r ≤ ∑ i ∈ range 4, cq g a i * (1 / r) + la g a * (1 / r)
      exact add_le_add (sum_le_sum fun k hk => mul_le_mul_of_nonneg_left (SS_le ..) (G.c k hk).1) (mul_le_mul_of_nonneg_left (SS_le ..) G.l)
    linarith [mul_le_mul_of_nonneg_right G.z (zero_le_one.trans r1), show 0 ≤ sg (w0 g) by unfold sg; /-> ⊢ 0 ≤ 1 / √(2 * Real.pi * w0 g) -/ positivity]
  --> z : ¬ix r = 0
  have v : rv g a r = PP g a (ix r)/r^2 := by simp [rv, rf, st, nz, zc, z, i]
  have m (y : ℝ) : min (rr (ix r)^2*y) (rr (ix r+1)^2*y)/r^2 ≤ y := by
    rw [div_le_iff₀' (by positivity)]
    --> ⊢ min (rr (ix r) ^ 2 * y) (rr (ix r + 1) ^ 2 * y) ≤ r ^ 2 * y
    rcases le_total 0 y with k | k
    --> k : 0 ≤ y
    · exact min_le_of_left_le (mul_le_mul_of_nonneg_right (pow_le_pow_left₀ (rr_nn _) lo 2) k)
    --> k : y ≤ 0
    · exact min_le_of_right_le (mul_le_mul_of_nonpos_right (pow_le_pow_left₀ h.le hi.le 2) k)
  have v2 := v.trans_le (m _)
  --> v2 : rv g a r ≤ la g a * sr (wD g a (ix r / 20) + vd g) (rr (ix r + 1) + 0.3001) - att g a (wD g a (ix r / 20)) (rr (ix r)) - (sg (wD g a (ix r / 20)) - sg (w0 g)) + tb g 1 a (ix r)
  rw [e, sr_eq (add_pos wp G.v) (add_pos (h.trans hi) (by norm_num))] at v2
  --> v2 : rv g a r ≤ la g a * SS (wr g a r + vd g) (rr (ix r + 1) + 0.3001) - att g a (wr g a r) (rr (ix r)) - (sg (wr g a r) - sg (w0 g)) + tb g 1 a (ix r)
  have b := mul_le_mul_of_nonneg_left (SS_anti (wr g a r+vd g) (r := r+0.3001) (t := rr (ix r+1)+0.3001) (by positivity) (by linarith)) G.l
  --> b : la g a * SS (wr g a r + vd g) (rr (ix r + 1) + 0.3001) ≤ la g a * SS (wr g a r + vd g) (r + 0.3001)
  have c := G.atle wp (rr_pos z) lo
  --> c : At g a (wr g a r) r ≤ att g a (wr g a r) (rr (ix r))
  norm_num only at v2 b ⊢
  --> v2 : rv g a r ≤ la g a * SS (wr g a r + vd g) (rr (ix r + 1) + 3001 / 10000) - att g a (wr g a r) (rr (ix r)) - (sg (wr g a r) - sg (w0 g)) + tb g 1 a (ix r)
  --> b : la g a * SS (wr g a r + vd g) (rr (ix r + 1) + 3001 / 10000) ≤ la g a * SS (wr g a r + vd g) (r + 3001 / 10000)
  --> ⊢ … ≤ la g a * SS (wr g a r + vd g) (r + 3001 / 10000) - At g a (wr g a r) r
  linarith
theorem Good.cloud {g a w W} (G : Good g a) (hw : 0 < w) (hW : w ≤ W) {x : Space} (h : x ≠ RR g a) (h' : x ≠ RR (1-g) a) :
    la g a*SS (W+vd g) (‖x-RR g a‖+0.3001)-At g a W ‖x-RR g a‖ ≤
    ∑ k ∈ range 6, cQ g a k*softCoulomb (1/√(w+cV g a k)) ‖x-RR (cG g k) a‖-((ZZ a+la g a)*(1/‖x-RR g a‖)-la g a*(1/‖x-RR (1-g) a‖)) := by
  have r0 := norm_sub_pos_iff.2 h
  --> r0 : 0 < ‖x - RR g a‖
  have d : ‖RR g a-RR (1-g) a‖ ≤ 0.3001 := le_of_sq_le_sq (by rw [nsq]; exact G.d) (by norm_num)
  have mu {v : ℝ} (hv : 0 < v) : 1/√(W+v) ≤ 1/√(w+v) := by gcongr
  have A := mul_le_mul_of_nonneg_left (SS_anti (w+vd g) (norm_sub_pos_iff.2 h') ((norm_sub_le_norm_sub_add_norm_sub _ _ _).trans (add_le_add le_rfl d))) G.l
  --> A : la g a * SS (w + vd g) (‖x - RR g a‖ + 0.3001) ≤ la g a * SS (w + vd g) ‖x - RR (1 - g) a‖
  have B := mul_le_mul_of_nonneg_left (dmono r0 (t := ‖x-RR g a‖+0.3001) (by norm_num) (mu G.v)) G.l
  --> B : la g a * (fun μ => softCoulomb μ ‖x - RR g a‖ - softCoulomb μ (‖x - RR g a‖ + 0.3001)) (1 / √(W + vd g)) ≤ la g a * (fun μ => softCoulomb μ ‖x - RR g a‖ - softCoulomb μ (‖x - RR g a‖ + 0.3001)) (1 / √(w + vd g))
  have C := sum_le_sum fun k hk => mul_le_mul_of_nonneg_left (softCoulomb_mono ‖x-RR g a‖ (mu (G.c k hk).2)) (G.c k hk).1
  --> C : ∑ i ∈ range 4, cq g a i * (fun x_1 => softCoulomb x_1 ‖x - RR g a‖) (1 / √(W + cv g a i)) ≤ ∑ i ∈ range 4, cq g a i * (fun x_1 => softCoulomb x_1 ‖x - RR g a‖) (1 / √(w + cv g a i))
  rw [← G.s]
  --> ⊢ … ≤ … - ((∑ k ∈ range 4, cq g a k + la g a) * (1 / ‖x - RR g a‖) - la g a * (1 / ‖x - RR (1 - g) a‖))
  norm_num only [At, SS, sum_range_succ, sum_range_zero, cQ, cV, cG, if_true, if_false] at A B C ⊢
  --> A : la g a * (1 / (‖x - RR g a‖ + 3001 / 10000) - softCoulomb (1 / √(w + vd g)) (‖x - RR g a‖ + 3001 / 10000)) ≤ la g a * (1 / ‖x - RR (1 - g) a‖ - softCoulomb (1 / √(w + vd g)) ‖x - RR (1 - g) a‖)
  --> B : la g a * (softCoulomb (1 / √(W + vd g)) ‖x - RR g a‖ - softCoulomb (1 / √(W + vd g)) (‖x - RR g a‖ + 3001 / 10000)) ≤ la g a * (softCoulomb (1 / √(w + vd g)) ‖x - RR g a‖ - softCoulomb (1 / √(w + vd g)) (‖x - RR g a‖ + 3001 / 10000))
  --> ⊢ (long)
  linarith
def Vn (g : ℕ) (x : Space) := ∑ a ∈ range 57, (ZZ a:ℝ)/‖x-RR g a‖
theorem point (h : Dat.Facts) {g} (hg : g < 2) (hl : ∀ a ∈ range 57, a = 51 ∨ la g a = 0) (x : Space) (hx : ∀ g a, x ≠ RR g a) :
    ∃ w, 0 < w ∧ VV g x-fermi g+((1+la g 51)*Vn g x-la g 51*Vn (1-g) x) ≤ ∑ a ∈ range 57, ∑ k ∈ range 6, cQ g a k*softCoulomb (1/√(w+cV g a k)) ‖x-RR (cG g k) a‖-1/√(2*Real.pi*w) := by
  have G := good h hg
  --> G : ∀ a ∈ range 57, Good g a
  obtain ⟨b, hb, m⟩ := (range 57).exists_min_image (fun a => wr g a ‖x-RR g a‖) ⟨0, by simp⟩
  --> b : ℕ;  hb : b ∈ range 57;  m : ∀ x' ∈ range 57, wr g b ‖x - RR g b‖ ≤ wr g x' ‖x - RR g x'‖
  have wp := ((G b hb).wrb ‖x-RR g b‖).1
  --> wp : 0 < wr g b ‖x - RR g b‖
  refine ⟨_, wp, ?_⟩
  --> ⊢ … ≤ ∑ a ∈ range 57, ∑ k ∈ range 6, cQ g a k * softCoulomb (1 / √(wr g b ‖x - RR g b‖ + cV g a k)) ‖x - RR (cG g k) a‖ - 1 / √(2 * Real.pi * wr g b ‖x - RR g b‖)
  have A := sum_le_sum fun a ha => ((G a ha).rvle (norm_sub_pos_iff.2 (hx g a))).trans ((G a ha).cloud wp (m a ha) (hx _ _) (hx _ _))
  --> A : ∑ i ∈ range 57, (rv g i ‖x - RR g i‖ - tb g 1 i (ix ‖x - RR g i‖) - att g i (w0 g) (rr 40000) + (sg (wr g i ‖x - RR g i‖) - sg (w0 g))) ≤ ∑ i ∈ range 57, (∑ k ∈ range 6, cQ g i k * softCoulomb (1 / √(wr g b ‖x - RR g b‖ + cV g i k)) ‖x - RR (cG g k) i‖ - ((↑(ZZ i) + la g i) * (1 / ‖x - RR g i‖) - la g i * (1 / ‖x - RR (1 - g) i‖)))
  have B := part h hg one_lt_two x _ fun a => ix_hi (norm_nonneg _)
  --> B : ∑ a ∈ range 57, tb g 1 a (ix ‖x - RR g a‖) ≤ ↑(cap g 1) / 1048576
  have C := single_le_sum (f := fun a => sg (wr g a ‖x-RR g a‖)-sg (w0 g)) (fun a ha => by
    --> a : ℕ;  ha : a ∈ range 57  ⊢ 0 ≤ sg (wr g a ‖x - RR g a‖) - sg (w0 g)
    obtain ⟨p, q⟩ := (G a ha).wrb ‖x-RR g a‖
    --> p : 0 < wr g a ‖x - RR g a‖;  q : wr g a ‖x - RR g a‖ ≤ w0 g
    simp only [sg, sub_nonneg]; gcongr) hb
  --> C : sg (wr g b ‖x - RR g b‖) - sg (w0 g) ≤ ∑ x_1 ∈ range 57, (sg (wr g x_1 ‖x - RR g x_1‖) - sg (w0 g))
  have D : ∑ a ∈ range 57, ((ZZ a+la g a)*(1/‖x-RR g a‖)-la g a*(1/‖x-RR (1-g) a‖)) = (1+la g 51)*Vn g x-la g 51*Vn (1-g) x := by
    simp only [Vn, mul_sum, ← sum_sub_distrib]
    --> ⊢ … = ∑ x_1 ∈ range 57, ((1 + la g 51) * (↑(ZZ x_1) / ‖x - RR g x_1‖) - la g 51 * (↑(ZZ x_1) / ‖x - RR (1 - g) x_1‖))
    refine sum_congr rfl fun a ha => ?_
    --> a : ℕ;  ha : a ∈ range 57
    --> ⊢ … - la g a * (1 / ‖x - RR (1 - g) a‖) = (1 + la g 51) * (↑(ZZ a) / ‖x - RR g a‖) - la g 51 * (↑(ZZ a) / ‖x - RR (1 - g) a‖)
    by_cases e : a = 51
    --> e : a = 51
    · subst e; rw [show ZZ 51 = 1 from rfl]; push_cast; /-> ha : 51 ∈ range 57  ⊢ (1 + la g 51) * (1 / ‖x - RR g 51‖) - la g 51 * (1 / ‖x - RR (1 - g) 51‖) = (1 + la g 51) * (1 / ‖x - RR g 51‖) - la g 51 * (1 / ‖x - RR (1 - g) 51‖) -/ ring
    --> e : ¬a = 51
    · rw [(hl a ha).resolve_left e, show RR (1-g) a = RR g a by simp [RR, XX, XN, e]]; /-> ⊢ (↑(ZZ a) + 0) * (1 / ‖x - RR g a‖) - 0 * (1 / ‖x - RR g a‖) = … - la g 51 * (↑(ZZ a) / ‖x - RR g a‖) -/ ring
  rw [sum_add_distrib, sum_sub_distrib, sum_sub_distrib] at A
  --> A : ∑ x_1 ∈ range 57, rv g x_1 ‖x - RR g x_1‖ - ∑ x_1 ∈ range 57, tb g 1 x_1 (ix ‖x - RR g x_1‖) - ∑ x ∈ range 57, att g x (w0 g) (rr 40000) + ∑ x_1 ∈ range 57, (sg (wr g x_1 ‖x - RR g x_1‖) - sg (w0 g)) ≤ …
  conv_rhs at A => rw [sum_sub_distrib, D]
  --> A : … ≤ ∑ x_1 ∈ range 57, ∑ k ∈ range 6, cQ g x_1 k * softCoulomb (1 / √(wr g b ‖x - RR g b‖ + cV g x_1 k)) ‖x - RR (cG g k) x_1‖ - ((1 + la g 51) * Vn g x - la g 51 * Vn (1 - g) x)
  have s (w) : 1/√(2*Real.pi*w) = sg w := by simp [sg]
  simp only [s, VV, fermi, Nat.cast_ofNat]; /-> ⊢ ∑ a ∈ range 57, rv g a ‖x - RR g a‖ - (↑(cap g 1) / 1048576 + sg (w0 g) + ∑ a ∈ range 57, att g a (w0 g) (rr 40000)) + … ≤ … - sg (wr g b ‖x - RR g b‖) -/ linarith
theorem potle (h : Dat.Facts) {g} (hg : g < 2) (hl : ∀ a ∈ range 57, a = 51 ∨ la g a = 0) : ∀ᵐ x : Config 216,
    ∑ i, VV g (x i)+(LB g+2*cost g) ≤ (1+la g 51)*(molecule 216 108 (nuc g)).potential x-la g 51*(molecule 216 108 (nuc (1-g))).potential x := by
  have n : ∀ᵐ x : Config 216, ∀ i g a, x i ≠ RR g a := by
    simp only [ae_all_iff]; /-> ⊢ ∀ (i : Fin 216) (i_1 i_2 : ℕ), ∀ᵐ (a : Config 216), a i ≠ RR i_1 i_2 -/ exact fun i g a => ae_particle (volume.ae_ne _) i
  filter_upwards [n, ae_distinct] with x hx hd
  --> x : Config 216;  hx : ∀ (i : Fin 216) (g a : ℕ), x i ≠ RR g a
  --> hd : ∀ (i j : Fin 216), i ≠ j → x i ≠ x j
  choose w hw k using fun i => point h hg hl (x i) (hx i)
  --> w : Fin 216 → ℝ;  hw : ∀ (i : Fin 216), 0 < w i
  --> k : ∀ (i : Fin 216), VV g (x i) - fermi g + ((1 + la g 51) * Vn g (x i) - la g 51 * Vn (1 - g) (x i)) ≤ ∑ a ∈ range 57, ∑ k ∈ range 6, cQ g a k * softCoulomb (1 / √(w i + cV g a k)) ‖x i - RR (cG g k) a‖ - 1 / √(2 * Real.pi * w i)
  have v (a) (ha : a ∈ range 57) (k) : 0 < cV g a k := by
    have G := good h hg a ha
    --> G : Good g a
    unfold cV; split_ifs with c; /-> c : k < 4  ⊢ 0 < cv g a k -/ exacts [(G.c k (mem_range.2 c)).2, G.v]
  have O := onsager_clouds x hw (range 57 ×ˢ range 6) (fun a => cQ g a.1 a.2) (fun a => RR (cG g a.2) a.1) (v := fun a => cV g a.1 a.2) fun a ha => v _ (mem_product.1 ha).1 _
  --> O : ∑ i, (∑ a ∈ range 57 ×ˢ range 6, cQ g a.1 a.2 * softCoulomb (1 / √(w i + cV g a.1 a.2)) ‖x i - RR (cG g a.2) a.1‖ - 1 / √(2 * Real.pi * w i)) - (∑ a ∈ range 57 ×ˢ range 6, ∑ b ∈ range 57 ×ˢ range 6, cQ g a.1 a.2 * softCoulomb (1 / √(cV g a.1 a.2 + cV g b.1 b.2)) ‖RR (cG g a.2) a.1 - RR (cG g b.2) b.1‖ * cQ g b.1 b.2) / 2 ≤ ∑ i, ∑ j < i, softCoulomb (1 / √(w i + w j)) ‖x i - x j‖
  simp only [sum_product] at O
  --> O : ∑ x_1, (∑ x_2 ∈ range 57, ∑ x_3 ∈ range 6, cQ g x_2 x_3 * softCoulomb (1 / √(w x_1 + cV g x_2 x_3)) ‖x x_1 - RR (cG g x_3) x_2‖ - 1 / √(2 * Real.pi * w x_1)) - (∑ x ∈ range 57, ∑ x_1 ∈ range 6, ∑ x_2 ∈ range 57, ∑ x_3 ∈ range 6, cQ g x x_1 * softCoulomb (1 / √(cV g x x_1 + cV g x_2 x_3)) ‖RR (cG g x_1) x - RR (cG g x_3) x_2‖ * cQ g x_2 x_3) / 2 ≤ …
  have E : ∑ a ∈ range 57, ∑ k ∈ range 6, ∑ b ∈ range 57, ∑ j ∈ range 6, cQ g a k*softCoulomb (1/√(cV g a k+cV g b j)) ‖RR (cG g k) a-RR (cG g j) b‖*cQ g b j = selfE g := by
    refine sum_congr rfl fun a ha => sum_congr rfl fun k _ => sum_congr rfl fun b hb => sum_congr rfl fun j _ => ?_
    --> a : ℕ;  ha : a ∈ range 57;  k : ℕ;  x✝¹ : k ∈ range 6;  b : ℕ;  hb : b ∈ range 57;  j : ℕ
    --> x✝ : j ∈ range 6  ⊢ … = cQ g a k * sf (cV g a k + cV g b j) (ds (cG g k) a (cG g j) b) * cQ g b j
    rw [← sf_eq (add_pos (v a ha k) (v b hb j)) (norm_nonneg _), nsq]; /-> ⊢ cQ g a k * sf (cV g a k + cV g b j) (((RR (cG g k) a).ofLp 0 - (RR (cG g j) b).ofLp 0) ^ 2 + ((RR (cG g k) a).ofLp 1 - (RR (cG g j) b).ofLp 1) ^ 2 + ((RR (cG g k) a).ofLp 2 - (RR (cG g j) b).ofLp 2) ^ 2) * cQ g b j = … -/ rfl
  rw [E] at O
  --> O : … - selfE g / 2 ≤ …
  replace O := (sub_le_sub_right (sum_le_sum fun i _ => k i) _).trans (O.trans (sum_le_sum fun i _ => sum_le_sum fun j hj => softCoulomb_le _ (norm_sub_pos_iff.2 (hd i j (mem_Iio.1 hj).ne'))))
  --> O : ∑ i, (VV g (x i) - fermi g + ((1 + la g 51) * Vn g (x i) - la g 51 * Vn (1 - g) (x i))) - selfE g / 2 ≤ ∑ i, ∑ i_1 < i, 1 / ‖x i - x i_1‖
  have e (g) (y : Space) : ((nuc g).map fun n => n.1/‖y-n.2‖).sum = Vn g y := by simp only [nuc, sum_nucleiOf, RR, Vn]
  simp only [molecule, coulomb, e, nr_eq, LB, sum_add_distrib, sum_sub_distrib, ← mul_sum, sum_const, card_univ, Fintype.card_fin, nsmul_eq_mul, Nat.cast_ofNat, Nat.cast_one] at O ⊢
  --> O : ∑ x_1, VV g (x x_1) - 216 * fermi g + ((1 + la g 51) * ∑ i, Vn g (x i) - la g 51 * ∑ i, Vn (1 - g) (x i)) - selfE g / 2 ≤ ∑ i, ∑ i_1 < i, 1 / ‖x i - x i_1‖
  --> ⊢ ∑ i, VV g (x i) + ((1 + la g 51) * NR g - la g 51 * NR (1 - g) - selfE g / 2 - 216 * fermi g - 2 * cost g + 2 * cost g) ≤ (1 + la g 51) * (∑ x_1, ∑ j < x_1, 1 / ‖x x_1 - x j‖ - ∑ x_1, Vn g (x x_1) + NR g) - la g 51 * (∑ x_1, ∑ j < x_1, 1 / ‖x x_1 - x j‖ - ∑ x_1, Vn (1 - g) (x x_1) + NR (1 - g))
  linarith
theorem lowerG {N : ℕ} {na nb} {v : Space → ℝ} {L C q U : ℝ} (W : Weight v) (l : 0 ≤ q)
    (P : ∀ᵐ x : Config N, ∑ i, v (x i)+(L+2*C) ≤ (1+q)*(molecule N 108 na).potential x-q*(molecule N 108 nb).potential x)
    (hF : ∀ ψ : Config N → ℝ, Test ψ → Pauli 108 ψ → ∫ x, ψ x^2 = 1 → -C + -C ≤ ∑ i, ((∫ x, gradSqOf i ψ x)/2+∫ x, v (x i)*ψ x^2))
    (hU : (molecule N 108 nb).groundEnergy ≤ U) : (molecule N 108 nb).groundEnergy-(U-L)/(1+q) ≤ (molecule N 108 na).groundEnergy := by
  have ra := regular_molecule N 108 na
  --> ra : Regular (molecule N 108 na)
  have rb := regular_molecule N 108 nb
  --> rb : Regular (molecule N 108 nb)
  refine ra.le_groundEnergy_iff_states.2 fun ψ s => ?_
  --> ψ : (Fin N → Space) → ℝ;  s : (molecule N 108 na).IsState ψ
  --> ⊢ (molecule N 108 nb).groundEnergy - (U - L) / (1 + q) ≤ (molecule N 108 na).energy ψ
  have b := rb.le_groundEnergy_iff_states.1 le_rfl ψ s
  --> b : (molecule N 108 nb).groundEnergy ≤ (molecule N 108 nb).energy ψ
  have t : Test ψ := ⟨s.1, s.2.1⟩
  have F := hF ψ t s.2.2.1 s.2.2.2
  --> F : -C + -C ≤ ∑ i, ((∫ (x : Config N), gradSqOf i ψ x) / 2 + ∫ (x : Config N), v (x i) * ψ x ^ 2)
  rw [energy_eq rb.weight t.trial] at b
  --> b : (molecule N 108 nb).groundEnergy ≤ ∑ i, (∫ (x : Config N), gradSqOf i ψ x) / (2 * (molecule N 108 nb).mass i) + ∫ (x : Fin N → Space), (molecule N 108 nb).potential x * ψ x ^ 2
  rw [energy_eq ra.weight t.trial]
  --> ⊢ … ≤ ∑ i, (∫ (x : Config N), gradSqOf i ψ x) / (2 * (molecule N 108 na).mass i) + ∫ (x : Fin N → Space), (molecule N 108 na).potential x * ψ x ^ 2
  have m (n i) : (molecule N 108 n).mass i = 1 := rfl
  simp only [m, mul_one, sum_add_distrib] at b F ⊢
  --> b : (molecule N 108 nb).groundEnergy ≤ ∑ x, (∫ (x_1 : Config N), gradSqOf x ψ x_1) / 2 + …
  --> F : -C + -C ≤ ∑ x, (∫ (x_1 : Config N), gradSqOf x ψ x_1) / 2 + ∑ x, ∫ (x_1 : Config N), v (x_1 x) * ψ x_1 ^ 2
  --> ⊢ … ≤ ∑ x, (∫ (x_1 : Config N), gradSqOf x ψ x_1) / 2 + …
  have I {V : Config N → ℝ} (h : Weight V) : Integrable fun x => V x*ψ x^2 := by fun_prop
  have J (i : Fin N) (_ : i ∈ univ) : Integrable fun x : Config N => v (x i)*ψ x^2 := I (by fun_prop)
  have i1 := integrable_finsetSum _ J
  --> i1 : Integrable (fun a => ∑ i, v (a i) * ψ a ^ 2) volume
  have i2 := I (Weight.const (L+2*C))
  --> i2 : Integrable (fun x => (L + 2 * C) * ψ x ^ 2) volume
  have i3 := (I ra.weight).const_mul (1+q)
  --> i3 : Integrable (fun x => (1 + q) * ((molecule N 108 na).potential x * ψ x ^ 2)) volume
  have i4 := (I rb.weight).const_mul (q)
  --> i4 : Integrable (fun x => q * ((molecule N 108 nb).potential x * ψ x ^ 2)) volume
  have M := integral_mono_ae (i1.add i2) (i3.sub i4) (P.mono fun x hx => by
    --> x : Config N
    --> hx : ∑ i, v (x i) + (L + 2 * C) ≤ (1 + q) * (molecule N 108 na).potential x - q * (molecule N 108 nb).potential x
    --> ⊢ ((fun a => ∑ i, v (a i) * ψ a ^ 2) + fun x => (L + 2 * C) * ψ x ^ 2) x ≤ ((fun x => (1 + q) * ((molecule N 108 na).potential x * ψ x ^ 2)) - fun x => q * ((molecule N 108 nb).potential x * ψ x ^ 2)) x
    simp only [Pi.add_apply, Pi.sub_apply, ← sum_mul]; /-> ⊢ (∑ i, v (x i)) * ψ x ^ 2 + (L + 2 * C) * ψ x ^ 2 ≤ … - … -/ linarith only [mul_le_mul_of_nonneg_right hx (sq_nonneg (ψ x))])
  --> M : ∫ (x : Config N), ((fun a => ∑ i, v (a i) * ψ a ^ 2) + fun x => (L + 2 * C) * ψ x ^ 2) x ≤ ∫ (x : Config N), ((fun x => (1 + q) * ((molecule N 108 na).potential x * ψ x ^ 2)) - fun x => q * ((molecule N 108 nb).potential x * ψ x ^ 2)) x
  rw [integral_add' i1 i2, integral_sub' i3 i4, integral_finsetSum _ J] at M
  --> M : (∑ i, ∫ (a : Config N), v (a i) * ψ a ^ 2) + ∫ (a : Config N), (L + 2 * C) * ψ a ^ 2 ≤ (∫ (a : Config N), (1 + q) * ((molecule N 108 na).potential a * ψ a ^ 2)) - ∫ (a : Config N), q * ((molecule N 108 nb).potential a * ψ a ^ 2)
  simp only [integral_const_mul, s.2.2.2] at M
  --> M : … + (L + 2 * C) * 1 ≤ ((1 + q) * ∫ (a : Config N), (molecule N 108 na).potential a * ψ a ^ 2) - q * ∫ (a : Config N), (molecule N 108 nb).potential a * ψ a ^ 2
  rw [sub_le_comm, le_div_iff₀ (by positivity)]
  --> ⊢ ((molecule N 108 nb).groundEnergy - (… + …)) * (1 + q) ≤ U - L
  linarith [mul_le_mul_of_nonneg_left b l]
theorem lower (h : Dat.Facts) {g} (hg : g < 2) (hc : cap g 0 = 1048576) (hl : ∀ a ∈ range 57, a = 51 ∨ la g a = 0) {U : ℝ}
    (hU : (molecule 216 108 (nuc (1-g))).groundEnergy ≤ U) :
    (molecule 216 108 (nuc (1-g))).groundEnergy-(U-LB g)/(1+la g 51) ≤ (molecule 216 108 (nuc g)).groundEnergy := by
  exact lowerG (VV_weight g) (good h hg 51 (by simp)).l (potle h hg hl) (fun _ => fill h hg hc) hU
end
end

-- Module Last
def Last.Facts : Prop :=
  (∀ «g» : ℕ, «g» < (2 : ℕ) → (((Numerics.«cap» «g» (0 : ℕ)) = (1048576 : ℕ)) ∧ (∀ «a» : ℕ, «a» < (57 : ℕ) → ((«a» = (51 : ℕ)) ∨ ((Numerics.«la» «g» «a») = (0 : ℝ)))))) ∧
  (((((Numerics.«UB» (1 : ℕ)) - (Numerics.«LB» (0 : ℕ))) / ((1 : ℝ) + (Numerics.«la» (0 : ℕ) (51 : ℕ))))) < (30.03564 : ℝ)) ∧
  (((((Numerics.«UB» (0 : ℕ)) - (Numerics.«LB» (1 : ℕ))) / ((1 : ℝ) + (Numerics.«la» (1 : ℕ) (51 : ℕ))))) < (30.31354 : ℝ)) ∧
  True
section

end

-- Module Main
theorem Facts.Up (h : _root_.Facts) : Up.Facts :=
  ⟨h.1, h.2.1, h.2.2.1, h.2.2.2.1, h.2.2.2.2.1, trivial⟩
theorem Facts.Dat (h : _root_.Facts) : Dat.Facts :=
  ⟨h.2.2.2.2.2.1, h.2.2.2.2.2.2.1, h.2.2.2.2.2.2.2.1, h.2.2.2.2.2.2.2.2.1, trivial⟩
theorem Facts.Last (h : _root_.Facts) : Last.Facts :=
  ⟨h.2.2.2.2.2.2.2.2.2.1, h.2.2.2.2.2.2.2.2.2.2.1, h.2.2.2.2.2.2.2.2.2.2.2.1, trivial⟩
section
theorem main : Facts → Claim (-30.03564) ∧ ¬Claim (30.31354) := by
  intro h
  --> h : Facts
  obtain ⟨c, a, b, -⟩ := h.Last
  --> c : ∀ g < 2, Numerics.cap g 0 = 1048576 ∧ ∀ a < 57, a = 51 ∨ Numerics.la g a = 0
  --> a : (Numerics.UB 1 - Numerics.LB 0) / (1 + Numerics.la 0 51) < 30.03564
  --> b : (Numerics.UB 0 - Numerics.LB 1) / (1 + Numerics.la 1 51) < 30.31354
  have L (g) (hg : g < 2) := lower h.Dat hg (c g hg).1 (fun a m => (c g hg).2 a (Finset.mem_range.1 m)) (Upp.upper h.Up (1-g) (by omega))
  --> L : ∀ g < 2, (molecule 216 108 (nuc (1 - g))).groundEnergy - (Numerics.UB (1 - g) - Numerics.LB g) / (1 + Numerics.la g 51) ≤ (molecule 216 108 (nuc g)).groundEnergy
  have A := L 0 (by omega)
  --> A : (molecule 216 108 (nuc (1 - 0))).groundEnergy - (Numerics.UB (1 - 0) - Numerics.LB 0) / (1 + Numerics.la 0 51) ≤ (molecule 216 108 (nuc 0)).groundEnergy
  have B := L 1 (by omega)
  --> B : (molecule 216 108 (nuc (1 - 1))).groundEnergy - (Numerics.UB (1 - 1) - Numerics.LB 1) / (1 + Numerics.la 1 51) ≤ (molecule 216 108 (nuc 1)).groundEnergy
  simp only [Nat.sub_zero, Nat.sub_self, nuc_eq.1, nuc_eq.2] at A B
  --> A : (molecule 216 108 nuclei).groundEnergy - (Numerics.UB 1 - Numerics.LB 0) / (1 + Numerics.la 0 51) ≤ (molecule 216 108 moved).groundEnergy
  --> B : (molecule 216 108 moved).groundEnergy - (Numerics.UB 0 - Numerics.LB 1) / (1 + Numerics.la 1 51) ≤ (molecule 216 108 nuclei).groundEnergy
  unfold Claim quantity
  --> ⊢ -30.03564 ≤ (molecule 216 108 moved).groundEnergy - (molecule 216 108 nuclei).groundEnergy ∧ ¬30.31354 ≤ (molecule 216 108 moved).groundEnergy - (molecule 216 108 nuclei).groundEnergy
  exact ⟨by linarith, by intro _; /-> a✝ : 30.31354 ≤ (molecule 216 108 moved).groundEnergy - (molecule 216 108 nuclei).groundEnergy  ⊢ False -/ linarith⟩
end
```
